# LiHOF⁺: form factor: bounds proved in Lean

## Problem

I want rigorous lower and upper bounds on the real part of the X-ray form factor in the ground state of the cluster LiHOF⁺. That is the mean of Σ cos(q · rᵢ), where rᵢ is electron i's position and q = (1.4, 0, 0) bohr⁻¹. The Hamiltonian is the nonrelativistic Coulomb one, with fixed point nuclei, whose positions the Lean file below gives in bohr. If the lowest level is degenerate, I want the least value over its real wave functions.

## Result

The exact value is between -8.02493 and 13.76540.

## The claim in Lean 4

```lean
import Mathlib

open MeasureTheory

abbrev Space := EuclideanSpace ℝ (Fin 3)

/-- `N` quantum particles: their masses, their potential energy, and a condition on their wave function. -/
structure Particles (N : ℕ) where
  mass : Fin N → ℝ
  potential : (Fin N → Space) → ℝ
  Allowed : ((Fin N → Space) → ℝ) → Prop

def Particles.IsState {N : ℕ} (S : Particles N) (ψ : (Fin N → Space) → ℝ) : Prop :=
  ContDiff ℝ (⊤ : ℕ∞) ψ ∧ HasCompactSupport ψ ∧ S.Allowed ψ ∧ ∫ x, ψ x ^ 2 = 1

noncomputable def kinetic {N : ℕ} (mass : Fin N → ℝ) (ψ : (Fin N → Space) → ℝ)
    (x : Fin N → Space) : ℝ :=
  ∑ i, ∑ k, fderiv ℝ ψ x (Pi.single i (EuclideanSpace.single k 1)) ^ 2 / (2 * mass i)

noncomputable def Particles.energy {N : ℕ} (S : Particles N) (ψ : (Fin N → Space) → ℝ) : ℝ :=
  ∫ x, (kinetic S.mass ψ x + S.potential x * ψ x ^ 2)

noncomputable def Particles.groundEnergy {N : ℕ} (S : Particles N) : ℝ :=
  sInf (S.energy '' {ψ | S.IsState ψ})

/-- The Pauli principle for electrons, of which the first `up` have spin up and the rest spin down. -/
def Pauli {N : ℕ} (up : ℕ) (ψ : (Fin N → Space) → ℝ) : Prop :=
  ∀ i j : Fin N, i ≠ j → (i.val < up ↔ j.val < up) → ∀ x, ψ (x ∘ Equiv.swap i j) = -ψ x

/-- The Coulomb energy of electrons at `x`, among nuclei given as (charge, position). -/
noncomputable def coulomb {N : ℕ} (nuclei : List (ℝ × Space)) (x : Fin N → Space) : ℝ :=
  ∑ i, ((∑ j ∈ Finset.Iio i, 1 / ‖x i - x j‖) - (nuclei.map fun n => n.1 / ‖x i - n.2‖).sum)

/-- The Coulomb repulsion of the nuclei, with each pair counted once. -/
noncomputable def nuclearRepulsion : List (ℝ × Space) → ℝ
  | [] => 0
  | n :: rest => (rest.map fun m => n.1 * m.1 / ‖n.2 - m.2‖).sum + nuclearRepulsion rest

/-- `N` electrons, `up` of them with spin up, among fixed nuclei. -/
noncomputable def molecule (N up : ℕ) (nuclei : List (ℝ × Space)) : Particles N where
  mass _ := 1
  potential x := coulomb nuclei x + nuclearRepulsion nuclei
  Allowed := Pauli up

/-- The same particles, with a further condition on their wave function. -/
def Particles.restrict {N : ℕ} (S : Particles N) (P : ((Fin N → Space) → ℝ) → Prop) : Particles N :=
  { S with Allowed := fun ψ => S.Allowed ψ ∧ P ψ }

/-- The same particles, with `V` added to their potential energy. -/
def Particles.perturb {N : ℕ} (S : Particles N) (V : (Fin N → Space) → ℝ) : Particles N :=
  { S with potential := fun x => S.potential x + V x }

/-- The energy levels, by the min-max principle. They are counted from 0, with multiplicity. -/
noncomputable def Particles.level {N : ℕ} (S : Particles N) (k : ℕ) : ℝ :=
  sInf {E | ∃ ψ : Fin (k + 1) → (Fin N → Space) → ℝ, ∀ c : Fin (k + 1) → ℝ, ∑ a, c a ^ 2 = 1 →
    S.IsState (∑ a, c a • ψ a) ∧ S.energy (∑ a, c a • ψ a) ≤ E}

noncomputable def mean {N : ℕ} (f ψ : (Fin N → Space) → ℝ) : ℝ :=
  ∫ x, f x * ψ x ^ 2

/-- The value of `A` in the ground state, or its least value if there are several: the lower limit of
`A ψ` as the energy of `ψ` tends to the lowest. -/
noncomputable def Particles.groundValue {N : ℕ} (S : Particles N) (A : ((Fin N → Space) → ℝ) → ℝ) : ℝ :=
  sSup {a | ∃ ε > 0, ∀ ψ, S.IsState ψ → S.energy ψ ≤ S.groundEnergy + ε → a ≤ A ψ}

noncomputable def nuclei : List (ℝ × Space) :=
  [(3, !₂[-2.553, 1.809, 0]), (8, !₂[1.134, 0.86, 0]), (9, !₂[-0.471, -1.376, 0]),
   (1, !₂[2.826, 0.074, 0])]

noncomputable def quantity : ℝ :=
  (molecule 20 10 nuclei).groundValue (mean fun x => ∑ i, Real.cos (inner ℝ !₂[1.4, 0, 0] (x i)))

def Claim (bound : ℝ) : Prop :=
  bound ≤ quantity
```

## Numerical facts

These assertions were checked in ball arithmetic. The proof assumes them, as the proposition `Facts` about exact real numbers, with their definitions in the namespace `Numerics`. A body of `...` stands for an array in the certificate.

```python
bits = 64
def dim(i0: Nat) -> Nat: ...
def nf(i0: Nat, i1: Nat) -> Nat: ...
def nm(i0: Nat, i1: Nat) -> Nat: ...
def mi(i0: Nat, i1: Nat, i2: Nat) -> Nat: ...
def half(i0: Nat) -> Nat: ...
def nsl(i0: Nat) -> Nat: ...
def off(i0: Nat, i1: Nat) -> Nat: ...
def sb(i0: Nat, i1: Nat) -> Nat: ...
def nc(i0: Nat, i1: Nat, i2: Nat) -> Nat: ...
def blk(i0: Nat, i1: Nat, i2: Nat, i3: Nat) -> Nat: ...
def nv(i0: Nat) -> Nat: ...
def rk(i0: Nat, i1: Nat, i2: Nat) -> Nat: ...
def sl(i0: Nat, i1: Nat) -> Nat: ...
def gb(i0: Nat) -> Real: ...
def gA(i0: Nat, i1: Nat) -> Real: ...
def gC(i0: Nat, i1: Nat) -> Real: ...
def gr(i0: Nat, i1: Nat, i2: Nat) -> Real: ...
def mg(i0: Nat, i1: Nat, i2: Nat) -> Real: ...
def sm(i0: Nat, i1: Nat, i2: Nat, i3: Nat) -> Real: ...
def cq(i0: Nat, i1: Nat) -> Real: ...
def cb(i0: Nat, i1: Nat) -> Real: ...
def cc(i0: Nat, i1: Nat, i2: Nat) -> Real: ...
def lam(i0: Nat) -> Real: ...
def mu(i0: Nat) -> Real: ...
def fa(i0: Nat) -> Real: ...
def xi(i0: Nat, i1: Nat, i2: Nat, i3: Nat) -> Real: ...
def ax(i0: Nat, i1: Nat, i2: Nat) -> Real: ...
def La(i0: Nat, i1: Nat, i2: Nat, i3: Nat) -> Real: ...
def Bm(i0: Nat, i1: Nat, i2: Nat, i3: Nat, i4: Nat) -> Real: ...
def Fd(i0: Nat, i1: Nat, i2: Nat) -> Real: ...
def Cm(i0: Nat, i1: Nat, i2: Nat) -> Real: ...
def Mi(i0: Nat, i1: Nat, i2: Nat) -> Real: ...
def sc(i0: Nat, i1: Nat) -> Real: ...
def ga(i0: Nat, i1: Nat) -> Real: ...
def tr(i0: Nat) -> Real: ...
def core(i0: Nat, i1: Nat, i2: Nat, i3: Nat, i4: Nat) -> Real: ...
def dx(i0: Nat, i1: Nat, i2: Nat, i3: Nat) -> Real: ...
def dy(i0: Nat, i1: Nat, i2: Nat, i3: Nat) -> Real: ...
def dz(i0: Nat, i1: Nat, i2: Nat, i3: Nat) -> Real: ...

# Nuclei, Gaussians and their Coulomb integrals
@table(4)
def Z(n: Nat) -> Real: return 3 if n==0 else 8 if n==1 else 9 if n==2 else 1
@table(4,3)
def R(n: Nat, d: Nat) -> Real: return (-2.553 if n==0 else 1.134 if n==1 else -0.471 if n==2 else 2.826) if d==0 else (1.809 if n==0 else 0.86 if n==1 else -1.376 if n==2 else 0.074) if d==1 else 0
cpi = 2/sqrt(pi)
def sq(x: Real) -> Real: return x*x
def J(b: Real, t: Real) -> Real: return cpi/sqrt(b)*boys(0,t/b)
def G(b: Real, t: Real) -> Real: return exp(-t/b)/sqrt(pi*b)**3

# Slater determinant
ng = dim(0)
assert all(0<gb(i) for i in range(ng))
def gt(i: Nat, j: Nat) -> Real: return sum(sq(gA(i,d)-gA(j,d)) for d in range(3))
@table(ng,ng)
def S(i: Nat, j: Nat) -> Real: return G(gb(i)+gb(j),gt(i,j))
@table(ng,ng)
def pb(i: Nat, j: Nat) -> Real: return gb(i)*gb(j)/(gb(i)+gb(j))
@table(ng,ng,3)
def pc(i: Nat, j: Nat, d: Nat) -> Real: return (gb(j)*gA(i,d)+gb(i)*gA(j,d))/(gb(i)+gb(j))
@table(10,ng)
def C(a: Nat, i: Nat) -> Real:
    return gC(a,i)-sum(sum(sum(gC(a,u)*S(u,v) for u in range(ng))*C(b,v) for v in range(ng))/sum(C(b,u)*C(b,v)*S(u,v) for u in range(ng) for v in range(ng))*C(b,i) for b in range(a))
@table(10)
def cn(a: Nat) -> Real: return sum(C(a,u)*C(a,v)*S(u,v) for u in range(ng) for v in range(ng))
assert all(0<cn(a) for a in range(10))
@table(ng,ng)
def D(i: Nat, j: Nat) -> Real: return sum(C(a,i)/sqrt(cn(a))*(C(a,j)/sqrt(cn(a))) for a in range(10))
def kin(i: Nat, j: Nat) -> Real: return S(i,j)*(6/(gb(i)+gb(j))-4*gt(i,j)/sq(gb(i)+gb(j)))
def att(n: Nat, i: Nat, j: Nat) -> Real: return S(i,j)*J(pb(i,j),sum(sq(pc(i,j,d)-R(n,d)) for d in range(3)))
def eri(i: Nat, j: Nat, k: Nat, l: Nat) -> Real: return S(i,j)*S(k,l)*J(pb(i,j)+pb(k,l),sum(sq(pc(i,j,d)-pc(k,l,d)) for d in range(3)))
def tw(i: Nat, j: Nat) -> Real: return 1 if j<i else 0.5
def ee(i: Nat, j: Nat, k: Nat, l: Nat) -> Real: return (4*D(i,j)*D(k,l)-D(i,k)*D(j,l)-D(i,l)*D(j,k))*eri(i,j,k,l)
EU = sum(D(i,j)*(kin(i,j)-2*sum(Z(n)*att(n,i,j) for n in range(4))) for i in range(ng) for j in range(ng))+4*sum(tw(i,k)*sum(tw(i,j)*sum(tw(k,l)*ee(i,j,k,l) for l in range(k+1)) for j in range(i+1)) for i in range(ng) for k in range(i+1))

# Grids. s is the side of the bound, d a direction. Tables are padded with zeros.
@table(2,3,dim(1)+1)
def X(s: Nat, d: Nat, i: Nat) -> Real: return gr(s,d,i)*(pi/1.4)
@table(2,3,dim(1))
def H(s: Nat, d: Nat, i: Nat) -> Real: return X(s,d,i+1)-X(s,d,i)
@table(2,3,dim(4)+1)
def Y(s: Nat, d: Nat, i: Nat) -> Real: return mg(s,d,i)*(pi/1.4)
assert all(gr(s,0,0)==-real(half(s)) and gr(s,0,nf(s,0))==half(s) and gr(s,2,0)==0 and mg(s,2,0)==0 for s in range(2))
assert all(gr(s,d,i)<gr(s,d,i+1) and mi(s,d,i)<nm(s,d) and mg(s,d,mi(s,d,i))<=gr(s,d,i) and gr(s,d,i+1)<=mg(s,d,mi(s,d,i)+1) for s in range(2) for d in range(3) for i in range(nf(s,d)))
assert all((d==2 or Y(s,d,0)<-1000) and 1000<Y(s,d,nm(s,d)) for s in range(2) for d in range(3))

# Screening charges, and a quadratic below their smeared potential on each cell of the grid Y
nq = dim(7)
assert all(0<=cq(s,a) and 0<cb(s,a) and cq(s,nq-1-a)==cq(s,a) and cb(s,nq-1-a)==cb(s,a) and cc(s,nq-1-a,0)==cc(s,a,0) and cc(s,nq-1-a,1)==cc(s,a,1) and cc(s,nq-1-a,2)==-cc(s,a,2) for s in range(2) for a in range(nq))
@table(4096)
def node(j: Nat) -> Real: return (j/400)**4
@table(4096)
def b0(j: Nat) -> Real: return boys(0,node(j))
@table(4096)
def b1(j: Nat) -> Real: return boys(1,node(j))
@table(4096)
def en(j: Nat) -> Real: return exp(-node(j))
def find(x: Real, lo: Nat, w: Nat, k: Nat) -> Nat: return lo if k==0 else find(x,lo+w if node(lo+w)<x else lo,w//2,k-1)
def line(w: Nat, v: Real, b: Real, lo: Real, hi: Real, t: Real) -> Real:
    B = v+b
    c = cpi/sqrt(B)
    e = 800*(cpi/sqrt(0.999*v+b)-c)
    e1 = min(e,c/5)
    j = find(t/B,0,2048,12)
    x = lo/B
    y = hi/B+0.001
    ex = exp(-x) if c/5<e else 0
    ch = (exp(-y)-ex)/(y-x) if c/5<e else 0
    t1 = e1*en(j)-c*b1(j)
    return (t1-(e-e1)*ch)/B if w==0 else c*b0(j)-e1*en(j)-t1*node(j)-(e-e1)*(ex-ch*x)
@table(2,nq,3,dim(4),3)
def dd(s: Nat, a: Nat, d: Nat, i: Nat, w: Nat) -> Real:
    c = abs((Y(s,d,i)+Y(s,d,i+1))/2-cc(s,a,d))
    h = (Y(s,d,i+1)-Y(s,d,i))/2
    return sq(max(0,c-h)) if w==0 else sq(c+h) if w==1 else c*c
def ln(w: Nat, s: Nat, i: Nat, j: Nat, k: Nat, a: Nat) -> Real: return line(w,sm(s,i,j,k),cb(s,a),dd(s,a,0,i,0)+dd(s,a,1,j,0)+dd(s,a,2,k,0),dd(s,a,0,i,1)+dd(s,a,1,j,1)+dd(s,a,2,k,1),dd(s,a,0,i,2)+dd(s,a,1,j,2)+dd(s,a,2,k,2))
@table(2,dim(4),dim(5),dim(6),nq)
def slope(s: Nat, i: Nat, j: Nat, k: Nat, a: Nat) -> Real: return cq(s,a)*ln(0,s,i,j,k,a)
def selfe(v: Real) -> Real: return (641601*J(v+v,0)-1281600*J(v+0.999*v,0)+640000*J(0.999*v+0.999*v,0))/2
@table(2,nq)
def ccs(s: Nat, a: Nat) -> Real: return sum(sq(cc(s,a,d)) for d in range(3))
@table(2,dim(4),dim(5),dim(6))
def m0(s: Nat, i: Nat, j: Nat, k: Nat) -> Real: return sum(cq(s,a)*ln(1,s,i,j,k,a)+slope(s,i,j,k,a)*ccs(s,a) for a in range(nq))-selfe(sm(s,i,j,k))-mu(s)
@table(2,dim(4),dim(5),dim(6),3)
def m1(s: Nat, i: Nat, j: Nat, k: Nat, d: Nat) -> Real: return -2*sum(slope(s,i,j,k,a)*cc(s,a,d) for a in range(nq))
@table(2,dim(4),dim(5),dim(6))
def m2(s: Nat, i: Nat, j: Nat, k: Nat) -> Real: return sum(slope(s,i,j,k,a) for a in range(nq))

# The whole potential on a box. w=0: its minimum, 1: a penalty L on fluctuations, 2: its effective mean.
def cell(w: Nat, L: Real, l: Real, q0: Real, qx: Real, qy: Real, qz: Real, q2: Real, x: Real, y: Real, z: Real, a: Real, b: Real, c: Real) -> Real:
    DD = a*a+b*b+c*c
    @table(4)
    def tm(n: Nat) -> Real: return sq(max(0,abs(x-R(n,0))-a))+sq(max(0,abs(y-R(n,1))-b))+sq(max(0,abs(z-R(n,2))-c))
    @table(4)
    def r0(n: Nat) -> Real: return sqrt(sq(x-R(n,0))+sq(y-R(n,1))+sq(z-R(n,2)))
    @table(4)
    def e(n: Nat) -> Real: return abs(x-R(n,0))*a+abs(y-R(n,1))*b+abs(z-R(n,2))*c
    def c0(n: Nat) -> Real: return 105100*Z(n) if tm(n)<=DD/7 else Z(n)/r0(n)
    @table(4)
    def c1(n: Nat) -> Real: return 0 if tm(n)<=DD/7 else Z(n)/r0(n)**3
    @table(4)
    def c3(n: Nat) -> Real:
        r = sqrt(tm(n))
        return 0 if tm(n)<=DD/7 else 2*c1(n)*((r+2*r0(n))/(r*sq(r+r0(n))))
    w0 = q0+qx*x+qy*y+qz*z+q2*(x*x+y*y+z*z)+l*cos(1.4*x)-sum(c0(n) for n in range(4))
    gx = qx+2*q2*x-1.4*l*sin(1.4*x)+sum(c1(n)*(x-R(n,0)) for n in range(4))
    gy = qy+2*q2*y+sum(c1(n)*(y-R(n,1)) for n in range(4))
    gz = qz+2*q2*z+sum(c1(n)*(z-R(n,2)) for n in range(4))
    A = q2+sum(c1(n)/2-c3(n)*DD/4 for n in range(4))
    K = 0.98*abs(l)
    lo = max(0,-A)*DD+K*a*a+sum(c3(n)*sq(e(n)) for n in range(4))
    hi = max(0,A)*DD
    cu = sum(c3(n)*e(n) for n in range(4))*DD
    wmin = w0-abs(gx)*a-abs(gy)*b-abs(gz)*c-lo-cu
    V = 5*sq(cu)+1.25*(sq(gx*a)+sq(gy*b)+sq(gz*c))/3+sq((lo+hi)/2)
    g = sqrt(V/DD*3)
    return wmin if w==0 else max(0,0.02+min(0.1/DD,1.2*g/(1.2+7.5*g/(g+60)))-wmin) if w==1 else w0+(A*DD-K*a*a-sum(c3(n)*(sq((x-R(n,0))*a)+sq((y-R(n,1))*b)+sq((z-R(n,2))*c)) for n in range(4)))/3-V/(wmin+L)
def box(w: Nat, L: Real, l: Real, s: Nat, i: Nat, j: Nat, k: Nat, x0: Real, x1: Real, y0: Real, y1: Real, z0: Real, z1: Real) -> Real: return cell(w,L,l,m0(s,i,j,k),m1(s,i,j,k,0),m1(s,i,j,k,1),m1(s,i,j,k,2),m2(s,i,j,k),(x0+x1)/2,(y0+y1)/2,(z0+z1)/2,(x1-x0)/2,(y1-y0)/2,(z1-z0)/2)
def fine(w: Nat, L: Real, s: Nat, i: Nat, j: Nat, k: Nat) -> Real: return box(w,L,lam(s),s,mi(s,0,i),mi(s,1,j),mi(s,2,k),X(s,0,i),X(s,0,i+1),X(s,1,j),X(s,1,j+1),X(s,2,k),X(s,2,k+1))
@table(2)
def e0(s: Nat) -> Real: return -sq(fa(s))/1.9992-0.4998*sq((lam(s)-0.7*fa(s))/fa(s))
assert all(fa(s)!=0 and mu(s)+0.03<e0(s) for s in range(2))
assert all(0<sm(s,i,j,k) and ((gr(s,0,0)<=mg(s,0,i) and mg(s,0,i+1)<=gr(s,0,nf(s,0)) and gr(s,1,0)<=mg(s,1,j) and mg(s,1,j+1)<=gr(s,1,nf(s,1)) and mg(s,2,k+1)<=gr(s,2,nf(s,2))) or 0<e0(s)+box(0,0,0,s,i,j,k,Y(s,0,i),Y(s,0,i+1),Y(s,1,j),Y(s,1,j+1),Y(s,2,k),Y(s,2,k+1))) for s in range(2) for i in range(nm(s,0)) for j in range(nm(s,1)) for k in range(nm(s,2)))

# The finite-volume form. p is the parity in z.
@table(2,dim(1),dim(2),dim(3))
def LL(s: Nat, i: Nat, j: Nat, k: Nat) -> Real: return fine(1,0,s,i,j,k) if i<nf(s,0) and j<nf(s,1) and k<nf(s,2) else 0
@table(2,dim(1),dim(2),dim(3))
def vol(s: Nat, i: Nat, j: Nat, k: Nat) -> Real: return H(s,0,i)*H(s,1,j)*H(s,2,k)
@table(2,dim(1),dim(2),dim(3))
def dg(s: Nat, i: Nat, j: Nat, k: Nat) -> Real: return vol(s,i,j,k)*fine(2,LL(s,i,j,k),s,i,j,k) if i<nf(s,0) and j<nf(s,1) and k<nf(s,2) else 0
def kap(L: Real, h: Real) -> Real: return 0.4998-L*h*h/9.8596
assert all(0<kap(LL(s,i,j,k),H(s,0,i)) and 0<kap(LL(s,i,j,k),H(s,1,j)) and 0<kap(LL(s,i,j,k),H(s,2,k)) for s in range(2) for i in range(nf(s,0)) for j in range(nf(s,1)) for k in range(nf(s,2)))
def res(L: Real, h: Real) -> Real: return h/(2*kap(L,h))

@table(2,dim(1),dim(2),dim(3))
def wt0(s: Nat, i: Nat, j: Nat, k: Nat) -> Real: return H(s,1,j)*H(s,2,k)/(res(LL(s,i,j,k),H(s,0,i))+(0 if i==0 else res(LL(s,i-1,j,k),H(s,0,i-1))))
def ww0(s: Nat, p: Nat, i: Nat, j: Nat, k: Nat) -> Real: return 0 if i==0 else wt0(s,i,j,k)
def us0(s: Nat, p: Nat, i: Nat, j: Nat, k: Nat) -> Real: return ww0(s,p,i,j,k)-ax(2*s+p,0,i)*(H(s,1,j)*H(s,2,k)) if 0<i and 1<xi(s,i,j,k) and 1<xi(s,i-1,j,k) else 0
@table(2,dim(1),dim(2),dim(3))
def wt1(s: Nat, i: Nat, j: Nat, k: Nat) -> Real: return H(s,0,i)*H(s,2,k)/(res(LL(s,i,j,k),H(s,1,j))+(0 if j==0 else res(LL(s,i,j-1,k),H(s,1,j-1))))
def ww1(s: Nat, p: Nat, i: Nat, j: Nat, k: Nat) -> Real: return 0 if j==0 else wt1(s,i,j,k)
def us1(s: Nat, p: Nat, i: Nat, j: Nat, k: Nat) -> Real: return ww1(s,p,i,j,k)-ax(2*s+p,1,j)*(H(s,0,i)*H(s,2,k)) if 0<j and 1<xi(s,i,j,k) and 1<xi(s,i,j-1,k) else 0
@table(2,dim(1),dim(2),dim(3))
def wt2(s: Nat, i: Nat, j: Nat, k: Nat) -> Real: return H(s,0,i)*H(s,1,j)/(res(LL(s,i,j,k),H(s,2,k))+(0 if k==0 else res(LL(s,i,j,k-1),H(s,2,k-1))))
def ww2(s: Nat, p: Nat, i: Nat, j: Nat, k: Nat) -> Real: return 0 if k==0 and p==0 else wt2(s,i,j,k)
def us2(s: Nat, p: Nat, i: Nat, j: Nat, k: Nat) -> Real: return ww2(s,p,i,j,k)-ax(2*s+p,2,k)*(H(s,0,i)*H(s,1,j)) if 0<k and 1<xi(s,i,j,k) and 1<xi(s,i,j,k-1) else 0

# A coarse bound on each slab b, valid up to finitely many constraints
def aw(s: Nat, i: Nat, j: Nat, k: Nat) -> Real: return 0.06*vol(s,i,j,k)+0.07*abs(dg(s,i,j,k))
assert all(0<xi(s,i,j,k) and ax(2*s+p,0,i)*(H(s,1,j)*H(s,2,k))<=ww0(s,p,i,j,k) and ax(2*s+p,1,j)*(H(s,0,i)*H(s,2,k))<=ww1(s,p,i,j,k) and ax(2*s+p,2,k)*(H(s,0,i)*H(s,1,j))<=ww2(s,p,i,j,k) for s in range(2) for p in range(2) for i in range(nf(s,0)) for j in range(nf(s,1)) for k in range(nf(s,2)))
@table(2,2,dim(1),dim(2),dim(3))
def de(s: Nat, p: Nat, i: Nat, j: Nat, k: Nat) -> Real: return dg(s,i,j,k)-aw(s,i,j,k)+((us0(s,p,i,j,k)*(xi(s,i,j,k)-(0 if i==0 else xi(s,i-1,j,k)))-(us0(s,p,i+1,j,k)*(xi(s,i+1,j,k)-xi(s,i,j,k)) if i+1<nf(s,0) else 0))+(us1(s,p,i,j,k)*(xi(s,i,j,k)-(0 if j==0 else xi(s,i,j-1,k)))-(us1(s,p,i,j+1,k)*(xi(s,i,j+1,k)-xi(s,i,j,k)) if j+1<nf(s,1) else 0))+(us2(s,p,i,j,k)*(xi(s,i,j,k)-(0 if k==0 else xi(s,i,j,k-1)))-(us2(s,p,i,j,k+1)*(xi(s,i,j,k+1)-xi(s,i,j,k)) if k+1<nf(s,2) else 0)))/xi(s,i,j,k) if i<nf(s,0) and j<nf(s,1) and k<nf(s,2) else 0
assert all(off(s,0)==0 and off(s,nsl(s))==nf(s,0) for s in range(2))
assert all(off(s,b)<=off(s,b+1) and ax(2*s+p,0,off(s,b))==0 and all(sb(s,off(s,b)+i)==b for i in range(off(s,b+1)-off(s,b))) for s in range(2) for p in range(2) for b in range(nsl(s)))
def pn(s: Nat, b: Nat, d: Nat) -> Nat: return off(s,b+1)-off(s,b) if d==0 else nf(s,d)
def po(s: Nat, b: Nat, d: Nat, i: Nat) -> Nat: return off(s,b)+i if d==0 else i
def ph(s: Nat, b: Nat, d: Nat, i: Nat) -> Real: return H(s,d,po(s,b,d,i))
@table(2,dim(8),3,dim(9))
def HC(s: Nat, b: Nat, d: Nat, I: Nat) -> Real: return sum(ph(s,b,d,i) if blk(s,b,d,i)==I else 0 for i in range(pn(s,b,d)))
def df(e: Nat, i: Nat) -> Real: return (1 if i==e else 0)-real(1 if i+1==e else 0)
def one(s: Nat, p: Nat, b: Nat, d: Nat, i: Nat, j: Nat) -> Real:
    I = blk(s,b,d,i)
    K = blk(s,b,d,j)
    return sum(ax(2*s+p,d,po(s,b,d,e))*df(e,i)*df(e,j) for e in range(pn(s,b,d)))+((0.002-La(2*s+p,b,d,I))*ph(s,b,d,i) if i==j else 0)-ph(s,b,d,i)/HC(s,b,d,I)*(ph(s,b,d,j)/HC(s,b,d,K))*(Bm(2*s+p,b,d,I,K)-(La(2*s+p,b,d,I)*HC(s,b,d,I) if I==K else 0))
assert all(all(0<ph(s,b,d,i) and blk(s,b,d,i)<nc(s,b,d) for i in range(pn(s,b,d))) and all(0<HC(s,b,d,I) and 0<=La(2*s+p,b,d,I) for I in range(nc(s,b,d))) and psd(nc(s,b,d),lambda I,K: Bm(2*s+p,b,d,I,K)) and psd(pn(s,b,d),lambda i,j: one(s,p,b,d,i,j)) for s in range(2) for p in range(2) for b in range(nsl(s)) for d in range(3))
def Lm(s: Nat, p: Nat, b: Nat, u: Nat, v: Nat, w: Nat) -> Real: return min(La(2*s+p,b,0,u),min(La(2*s+p,b,1,v),La(2*s+p,b,2,w)))
def den(s: Nat, p: Nat, b: Nat, i: Nat, j: Nat, k: Nat) -> Real: return de(s,p,off(s,b)+i,j,k)/vol(s,off(s,b)+i,j,k)-0.006+Lm(s,p,b,blk(s,b,0,i),blk(s,b,1,j),blk(s,b,2,k))
assert all(0<den(s,p,b,i,j,k) for s in range(2) for p in range(2) for b in range(nsl(s)) for i in range(pn(s,b,0)) for j in range(pn(s,b,1)) for k in range(pn(s,b,2)))
def hm(s: Nat, p: Nat, b: Nat, u: Nat, v: Nat, w: Nat) -> Real: return sum(ph(s,b,0,i)*sum(ph(s,b,1,j)*sum(ph(s,b,2,k)*(1/den(s,p,b,i,j,k)) if blk(s,b,2,k)==w else 0 for k in range(pn(s,b,2)))/HC(s,b,2,w) if blk(s,b,1,j)==v else 0 for j in range(pn(s,b,1)))/HC(s,b,1,v) if blk(s,b,0,i)==u else 0 for i in range(pn(s,b,0)))/HC(s,b,0,u)
@table(4,dim(10),dim(11),dim(8))
def FC(c: Nat, a: Nat, I: Nat, b: Nat) -> Real: return sum(Cm(c,a,l)*(Fd(c,l,I) if sl(c,l)==b else 0) for l in range(nv(c)))
def co(s: Nat, p: Nat, b: Nat, u: Nat, v: Nat, w: Nat, x: Nat, y: Nat, z: Nat) -> Real:
    return (Bm(2*s+p,b,0,u,x)*HC(s,b,1,v)*HC(s,b,2,w) if v==y and w==z else 0)+(Bm(2*s+p,b,1,v,y)*HC(s,b,0,u)*HC(s,b,2,w) if u==x and w==z else 0)+(Bm(2*s+p,b,2,w,z)*HC(s,b,0,u)*HC(s,b,1,v) if u==x and v==y else 0)+(HC(s,b,0,u)*HC(s,b,1,v)*HC(s,b,2,w)*(1/hm(s,p,b,u,v,w)-Lm(s,p,b,u,v,w)) if u==x and v==y and w==z else 0)
@table(4,dim(10),dim(11))
def FM(c: Nat, l: Nat, I: Nat) -> Real: return Fd(c,l,I)*(HC(c//2,sl(c,l),0,I//nc(c//2,sl(c,l),2)//nc(c//2,sl(c,l),1)%nc(c//2,sl(c,l),0))*HC(c//2,sl(c,l),1,I//nc(c//2,sl(c,l),2)%nc(c//2,sl(c,l),1))*HC(c//2,sl(c,l),2,I%nc(c//2,sl(c,l),2)))
def nl(c: Nat, b: Nat) -> Nat: ...
def li(c: Nat, b: Nat, t: Nat) -> Nat: ...
def big(s: Nat, p: Nat, b: Nat, I: Nat, K: Nat) -> Real:
    m = nc(s,b,1)
    n = nc(s,b,2)
    return co(s,p,b,I//n//m,I//n%m,I%n,K//n//m,K//n%m,K%n)+sum(FM(2*s+p,li(2*s+p,b,t),I)*FM(2*s+p,li(2*s+p,b,t),K) for t in range(nl(2*s+p,b)))
assert all(all(li(2*s+p,b,t)<nv(2*s+p) and sl(2*s+p,li(2*s+p,b,t))==b for t in range(nl(2*s+p,b))) and psd(nc(s,b,0)*nc(s,b,1)*nc(s,b,2),lambda I,K: big(s,p,b,I,K)) for s in range(2) for p in range(2) for b in range(nsl(s)))

# Trial vectors and their residuals remove the constraints
def cid(s: Nat, i: Nat, j: Nat, k: Nat) -> Nat: return (blk(s,sb(s,i),0,i-off(s,sb(s,i)))*nc(s,sb(s,i),1)+blk(s,sb(s,i),1,j))*nc(s,sb(s,i),2)+blk(s,sb(s,i),2,k)
@table(2,dim(1),dim(2),dim(3))
def ra(s: Nat, i: Nat, j: Nat, k: Nat) -> Real: return sqrt(aw(s,i,j,k))
@table(4,dim(10),dim(1),dim(12))
def bx(c: Nat, a: Nat, i: Nat, u: Nat) -> Real: return sum(dx(c,a,j,u) for j in range(i+1))
@table(4,dim(10),dim(2),dim(13))
def by(c: Nat, a: Nat, i: Nat, u: Nat) -> Real: return sum(dy(c,a,j,u) for j in range(i+1))
@table(4,dim(10),dim(3),dim(14))
def bz(c: Nat, a: Nat, i: Nat, u: Nat) -> Real: return sum(dz(c,a,j,u) for j in range(i+1))
def ok(s: Nat, p: Nat) -> Nat:
    c = 2*s+p
    m = nv(c)
    @table(m,nf(s,0),dim(13),dim(14))
    def t1(a: Nat, i: Nat, v: Nat, w: Nat) -> Real: return sum(bx(c,a,i,u)*core(c,a,u,v,w) for u in range(rk(c,a,0))) if v<rk(c,a,1) and w<rk(c,a,2) else 0
    @table(m,nf(s,0),nf(s,1),dim(14))
    def t2(a: Nat, i: Nat, j: Nat, w: Nat) -> Real: return sum(by(c,a,j,v)*t1(a,i,v,w) for v in range(rk(c,a,1))) if w<rk(c,a,2) else 0
    @table(m,nf(s,0),nf(s,1),nf(s,2))
    def f(a: Nat, i: Nat, j: Nat, k: Nat) -> Real: return sum(bz(c,a,k,w)*t2(a,i,j,w) for w in range(rk(c,a,2)))
    @table(m,m)
    def M(l: Nat, a: Nat) -> Real: return sum(sum(vol(s,i,j,k)*Fd(c,l,cid(s,i,j,k))*f(a,i,j,k) for j in range(nf(s,1)) for k in range(nf(s,2))) if sl(c,l)==sb(s,i) else 0 for i in range(nf(s,0)))
    @table(m,m)
    def MM(a: Nat, b: Nat) -> Real: return sum(Mi(c,a,l)*M(l,b) for l in range(m))
    @table(m,nf(s,0),nf(s,1),nf(s,2))
    def t(a: Nat, i: Nat, j: Nat, k: Nat) -> Real: return (ww0(s,p,i,j,k)*(f(a,i,j,k)-(0 if i==0 else f(a,i-1,j,k)))-(ww0(s,p,i+1,j,k)*(f(a,i+1,j,k)-f(a,i,j,k)) if i+1<nf(s,0) else 0))+(ww1(s,p,i,j,k)*(f(a,i,j,k)-(0 if j==0 else f(a,i,j-1,k)))-(ww1(s,p,i,j+1,k)*(f(a,i,j+1,k)-f(a,i,j,k)) if j+1<nf(s,1) else 0))+(ww2(s,p,i,j,k)*(f(a,i,j,k)-(0 if k==0 else f(a,i,j,k-1)))-(ww2(s,p,i,j,k+1)*(f(a,i,j,k+1)-f(a,i,j,k)) if k+1<nf(s,2) else 0))+(dg(s,i,j,k)+2*ga(c,a)*vol(s,i,j,k))*f(a,i,j,k)
    @table(m,nf(s,0),nf(s,1),nf(s,2))
    def r(a: Nat, i: Nat, j: Nat, k: Nat) -> Real: return (t(a,i,j,k)-vol(s,i,j,k)*(ga(c,a)*f(a,i,j,k)+FC(c,a,cid(s,i,j,k),sb(s,i))))/ra(s,i,j,k)
    @table(m,m)
    def rr(a: Nat, b: Nat) -> Real: return sum(r(a,i,j,k)*r(b,i,j,k) for i in range(nf(s,0)) for j in range(nf(s,1)) for k in range(nf(s,2))) if b<=a else 0
    @table(m,m)
    def GG(a: Nat, b: Nat) -> Real: return sum(t(a,i,j,k)*f(b,i,j,k) for i in range(nf(s,0)) for j in range(nf(s,1)) for k in range(nf(s,2)))-rr(max(a,b),min(a,b))-(ga(c,a) if a==b else 0)
    return 1 if all(0<=ga(c,a) and sum(abs(MM(a,b)+MM(b,a)) for b in range(m))<4*MM(a,a) and 0<sc(c,a) and sum(abs(GG(a,b)+GG(b,a))*sc(c,b) for b in range(m))<4*GG(a,a)*sc(c,a) for a in range(m)) and sum((ga(c,a)*sum(vol(s,i,j,k)*sq(f(a,i,j,k)) for i in range(nf(s,0)) for j in range(nf(s,1)) for k in range(nf(s,2))) if ga(c,a)!=0 else 0) for a in range(m))<=tr(c) else 0
assert all(ok(s,p)==1 for s in range(2) for p in range(2))
def EL(s: Nat) -> Real: return 20*mu(s)-sum(cq(s,a)*cq(s,b)*J(cb(s,a)+cb(s,b),sum(sq(cc(s,a,d)-cc(s,b,d)) for d in range(3))) for a in range(nq) for b in range(nq))/2-2*(tr(2*s+0)+tr(2*s+1))

assert 0<lam(0) and lam(1)<0 and -8.02493<show((EL(0)-EU)/lam(0)) and show((EL(1)-EU)/lam(1))<13.76540
```

The certificate's arrays, by value or by size: gb: 104; gA: 104 × 3; gC: 10 × 104; gr: 2 × 3 × 248; mg: 2 × 3 × 105; mi: 2 × 3 × 247; lam = [2.9642610668965097, -3.706267763875979]; mu = [-2.468374088168314, -3.0753662363853866]; fa = [1.5, -1.5]; half = [4, 3]; sm: 2 × 104 × 95 × 38; cq: 2 × 56; cb: 2 × 56; cc: 2 × 56 × 3; nf = [[247, 227, 56], [247, 227, 56]]; nm = [[104, 95, 38], [97, 95, 38]]; nsl = [5, 4]; off = [[0, 11, 65, 136, 237, 247], [0, 62, 142, 205, 247, 0]]; sb: 2 × 247; xi: 2 × 247 × 227 × 56; nc: 2 × 5 × 3; blk: 2 × 5 × 3 × 227; ax: 4 × 3 × 247; La: 4 × 5 × 3 × 31; Bm: 4 × 5 × 3 × 31 × 31; nv = [22, 10, 27, 14]; li: 4 × 5 × 19; nl = [[0, 8, 4, 10, 0], [0, 5, 1, 4, 0], [3, 19, 4, 1, 0], [1, 12, 1, 0, 0]]; sc: 4 × 27; sl: 4 × 27; Fd: 4 × 27 × 4433; Cm: 4 × 27 × 27; Mi: 4 × 27 × 27; ga: 4 × 27; tr = [53.44235241122982, 0.3108637767997374, 51.546033458593556, 1.1278136917031716]; core: 4 × 27 × 70 × 54 × 20; dx: 4 × 27 × 247 × 70; dy: 4 × 27 × 227 × 54; dz: 4 × 27 × 56 × 20; rk: 4 × 27 × 3; dim = [104, 247, 227, 56, 104, 95, 38, 56, 5, 31, 27, 4433, 70, 54, 20].

The calls to `show` printed:

```text
[-8.024922330089783816149673 +/- 2.77e-8]
[13.76538962602960282973624 +/- 2.22e-8]
```

## Proof

Comments that start with `-->` or `/->` are Lean's own output: what is new in the first goal and its hypotheses before the next tactic, apart from very long entries. In them, … is a subterm that hasn't changed since that goal or hypothesis was last shown.

```lean
section
open MeasureTheory Finset Real Filter Topology
set_option maxHeartbeats 1000000
noncomputable section
namespace P
open Numerics (G J boys cpi)
@[simp] lemma sqE (x:ℝ) : Numerics.sq x = x^2 := by simp [Numerics.sq, sq]
lemma nsq (x:Space) : ‖x‖^2 = ∑ k, x k^2 := by simp [EuclideanSpace.norm_sq_eq]
lemma Gpos {b:ℝ} (h:0 < b) (t:ℝ) : 0 < G b t := by unfold G; positivity
lemma Gmul {a b t u v w:ℝ} (ha:0 < a) (hb:0 < b) (h: -t/a + -u/b = -v/(a+b) + -w/(a*b/(a+b))) :
    G a t * G b u = G (a+b) v * G (a*b/(a+b)) w := by
  simp only [G, div_mul_div_comm, ← exp_add, h, ← mul_pow]
  --> ⊢ rexp (-v / (a + b) + -w / (a * b / (a + b))) / (√(π * a) * √(π * b)) ^ 3 = rexp (-v / (a + b) + -w / (a * b / (a + b))) / (√(π * (a + b)) * √(π * (a * b / (a + b)))) ^ 3
  rw [← sqrt_mul (by positivity), ← sqrt_mul (by positivity)]
  --> ⊢ … / √(π * a * (π * b)) ^ 3 = … / √(π * (a + b) * (π * (a * b / (a + b)))) ^ 3
  congr 3; /-> ⊢ π * a * (π * b) = π * (a + b) * (π * (a * b / (a + b))) -/ field_simp
def N (b:ℝ) (A x:Space) : ℝ := G b (‖x-A‖^2)
def ctr (a b:ℝ) (A B:Space) : Space := (a+b)⁻¹ • (b•A+a•B)
lemma Nsym (b A x) : N b A x = N b x A := by simp [N, norm_sub_rev]
lemma Nmul {a b:ℝ} (ha:0 < a) (hb:0 < b) (A B x) : N a A x * N b B x = N (a+b) B A * N (a*b/(a+b)) (ctr a b A B) x := by
  apply Gmul ha hb
  simp [nsq, Fin.sum_univ_three, ctr]; field_simp; ring
@[fun_prop] lemma Nsm (b A) {n} : ContDiff ℝ n (N b A) := by
  have : ContDiff ℝ n fun x:Space => ‖x-A‖^2 := (contDiff_id.sub contDiff_const).norm_sq ℝ
  exact ((this.neg.div_const b).exp).div_const _
@[fun_prop] lemma Nco (b A) : Continuous (N b A) := (Nsm b A (n:=0)).continuous
section
variable {α β ι:Type*} [MeasureSpace α] [MeasureSpace β] {f g:α→ℝ} {a b:ℝ}
/-- `f` is integrable, with integral `a`. -/
structure HI (f:α→ℝ) (a:ℝ) : Prop where
  i : Integrable f
  e : ∫ x, f x = a
lemma HI.add (h:HI f a) (k:HI g b) : HI (fun x => f x+g x) (a+b) := ⟨h.i.add k.i, by rw [integral_add h.i k.i,h.e,k.e]⟩
lemma HI.sub (h:HI f a) (k:HI g b) : HI (fun x => f x-g x) (a-b) := ⟨h.i.sub k.i, by rw [integral_sub h.i k.i,h.e,k.e]⟩
lemma HI.mul (h:HI f a) (c:ℝ) : HI (fun x => c*f x) (c*a) := ⟨h.i.const_mul c, by rw [integral_const_mul,h.e]⟩
lemma HI.sum (s:Finset ι) {f:ι→α→ℝ} {a:ι→ℝ} (h:∀ i∈s, HI (f i) (a i)) : HI (fun x => ∑ i∈s, f i x) (∑ i∈s, a i) := …  -- left out, as it's much like another proof
lemma HI.cg (h:HI f a) (k:∀ x, g x=f x) (e:b=a) : HI g b := by rwa [funext k,e]
lemma HI.le (h:HI f a) (k:HI g b) (l:∀ x, f x ≤ g x) : a ≤ b := h.e ▸ k.e ▸ integral_mono h.i k.i l
lemma HI.lea (h:HI f a) (k:HI g b) (l:∀ᵐ x, f x ≤ g x) : a ≤ b := h.e ▸ k.e ▸ integral_mono_ae h.i k.i l
lemma HI.nn (h:HI f a) (l:∀ x, 0 ≤ f x) : 0 ≤ a := h.e ▸ integral_nonneg l
lemma hi (h:Integrable f) : HI f (∫ x, f x) := ⟨h,rfl⟩
lemma HI.comp (h:HI f a) (e:β ≃ᵐ α) (m:MeasurePreserving e) : HI (fun x => f (e x)) a :=
  ⟨m.integrable_comp_of_integrable h.i, (m.integral_comp' f).trans h.e⟩
lemma HI.pi [Fintype ι] [SigmaFinite (volume:Measure α)] {f:ι→α→ℝ} {a:ι→ℝ} (h:∀ i, HI (f i) (a i)) : HI (fun x:ι→α => ∏ i, f i (x i)) (∏ i, a i) := …  -- left out, as it's much like another proof
lemma tonelli {α β:Type*} [MeasurableSpace α] [MeasurableSpace β] {μ:Measure α} {ν:Measure β} [SFinite μ] [SFinite ν] {f:α×β→ℝ} {g:β→ℝ} (m:Measurable f) (hg:Integrable g ν)
    (h:∀ᵐ y ∂ν, (∀ x, 0 ≤ f (x,y)) ∧ Integrable (fun x => f (x,y)) μ ∧ ∫ x, f (x,y) ∂μ = g y) :
    Integrable f (μ.prod ν) ∧ ∫ p, f p ∂μ.prod ν = ∫ y, g y ∂ν := by
  have : Integrable f (μ.prod ν) := (integrable_prod_iff' m.aestronglyMeasurable).2 ⟨h.mono fun y h => h.2.1, hg.congr (h.mono fun y h => by simp only [norm_of_nonneg (h.1 _), h.2.2])⟩
  exact ⟨this, by rw [integral_prod_symm _ this]; /-> ⊢ ∫ (y : β), ∫ (x : α), f (x, y) ∂μ ∂ν = ∫ (y : β), g y ∂ν -/ exact integral_congr_ae (h.mono fun y h => h.2.2)⟩
end
def n1 (b c x:ℝ) := exp (-(x-c)^2/b)/√(π*b)
open ProbabilityTheory in
lemma n1I {b:ℝ} (hb:0 < b) (c:ℝ) : HI (n1 b c) 1 ∧ ∀ p q, HI (fun x => n1 b c x*((x-p)*(x-q))) (b/2+(c-p)*(c-q)) := by
  obtain ⟨v,hv⟩ : ∃ v:NNReal, b=2*v := ⟨⟨b/2,by positivity⟩, by show b=2*(b/2); ring⟩
  have v0 : v≠0 := by rintro rfl; /-> hv : b = 2 * ↑0  ⊢ False -/ simp_all
  have e : n1 b c = gaussianPDFReal c v := by ext x; simp only [n1,gaussianPDFReal,hv]; rw [show π*(2*v)=2*π*v by ring]; /-> x : ℝ  ⊢ rexp (-(x - c) ^ 2 / (2 * ↑v)) / √(2 * π * ↑v) = (√(2 * π * ↑v))⁻¹ * rexp (-(x - c) ^ 2 / (2 * ↑v)) -/ ring
  have k (f:ℝ→ℝ) (h:Integrable f (gaussianReal c v)) : HI (fun x => n1 b c x*f x) (∫ x, f x ∂gaussianReal c v) := by
    rw [e]; refine ⟨?_,(integral_gaussianReal_eq_integral_smul v0).symm⟩
    --> ⊢ Integrable (fun x => gaussianPDFReal c v x * f x) ℙ
    rw [gaussianReal_of_var_ne_zero _ v0, integrable_withDensity_iff_integrable_smul' (measurable_gaussianPDF _ _) (by simp [gaussianPDF])] at h
    --> h : Integrable (fun x => (gaussianPDF c v x).toReal • f x) ℙ
    simpa using h
  have m := memLp_id_gaussianReal' (μ:=c) (v:=v) 2 (by simp)
  --> m : MemLp id 2 (gaussianReal c v)
  have h0 := k (fun _ => 1) (by simp)
  --> h0 : HI (fun x => n1 b c x * 1) (∫ (x : ℝ), 1 ∂gaussianReal c v)
  have h1 := k _ (m.integrable (by simp))
  --> h1 : HI (fun x => n1 b c x * id x) (∫ (x : ℝ), id x ∂gaussianReal c v)
  have h2 := k _ (m.sub (memLp_const c)).integrable_sq
  --> h2 : HI (fun x => n1 b c x * (id - fun x => c) x ^ 2) (∫ (x : ℝ), (id - fun x => c) x ^ 2 ∂gaussianReal c v)
  have va := variance_id_gaussianReal (μ:=c) (v:=v)
  --> va : Var[id; gaussianReal c v] = ↑v
  rw [variance_eq_integral (by fun_prop)] at va
  --> va : ∫ (ω : ℝ), (id ω - ∫ (x : ℝ), id x ∂gaussianReal c v) ^ 2 ∂gaussianReal c v = ↑v
  simp at va h0 h1 h2
  --> h2 : HI (fun x => n1 b c x * (x - c) ^ 2) (∫ (x : ℝ), (x - c) ^ 2 ∂gaussianReal c v)
  --> va : ∫ (ω : ℝ), (ω - c) ^ 2 ∂gaussianReal c v = ↑v;  h0 : HI (fun x => n1 b c x) 1
  --> h1 : HI (fun x => n1 b c x * x) c
  exact ⟨h0, fun p q => ((h2.add (h1.mul (2*c-p-q))).add (h0.mul (p*q-c^2))).cg (fun x => by ring) (by rw [va,hv]; /-> p q : ℝ  ⊢ 2 * ↑v / 2 + (c - p) * (c - q) = ↑v + (2 * c - p - q) * c + (p * q - c ^ 2) * 1 -/ ring)⟩
lemma Nprod (b A x) : N b A x = ∏ k, n1 b (A k) (x k) := by
  simp only [N,G,n1,nsq, Fin.sum_univ_three, Fin.prod_univ_three,neg_add,add_div,exp_add,PiLp.sub_apply]; /-> ⊢ rexp (-(x.ofLp 0 - A.ofLp 0) ^ 2 / b) * rexp (-(x.ofLp 1 - A.ofLp 1) ^ 2 / b) * rexp (-(x.ofLp 2 - A.ofLp 2) ^ 2 / b) / √(π * b) ^ 3 = rexp (-(x.ofLp 0 - A.ofLp 0) ^ 2 / b) / √(π * b) * (rexp (-(x.ofLp 1 - A.ofLp 1) ^ 2 / b) / √(π * b)) * (rexp (-(x.ofLp 2 - A.ofLp 2) ^ 2 / b) / √(π * b)) -/ ring
lemma HI.sp {f:Fin 3→ℝ→ℝ} {a:Fin 3→ℝ} (h:∀ i, HI (f i) (a i)) : HI (fun x:Space => ∏ i, f i (x i)) (∏ i, a i) := …  -- left out, as it's much like another proof
lemma NI {b:ℝ} (hb:0 < b) (A) : HI (N b A) 1 := (HI.sp fun k => (n1I hb (A k)).1).cg (Nprod b A) (by simp)
lemma NI2 {b:ℝ} (hb:0 < b) (A k) (p q:ℝ) : HI (fun x => N b A x*((x k-p)*(x k-q))) (b/2+(A k-p)*(A k-q)) := by
  refine (HI.sp (f:=fun i x => n1 b (A i) x*if i=k then (x-p)*(x-q) else 1) (a:=fun i => if i=k then b/2+(A k-p)*(A k-q) else 1) fun i => ?_).cg (fun x => by rw [prod_mul_distrib,Nprod]; simp) (by simp)
  --> i : Fin 3
  --> ⊢ HI (fun x => n1 b (A.ofLp i) x * if i = k then (x - p) * (x - q) else 1) (if i = k then b / 2 + (A.ofLp k - p) * (A.ofLp k - q) else 1)
  by_cases h:i=k
  --> h : i = k
  · simpa [h] using (n1I hb (A k)).2 p q
  --> h : ¬i = k
  · simpa [h] using (n1I hb (A i)).1
lemma NN {a b:ℝ} (ha:0 < a) (hb:0 < b) (A B) : HI (fun x => N a A x*N b B x) (N (a+b) B A) :=
  ((NI (by positivity) _).mul _).cg (Nmul ha hb A B) (by simp)
def ef (t u:ℝ) := ∫ v in 0..u, exp (-t*v^2)
lemma Jef {b:ℝ} (hb:0 < b) (t) : J b t = cpi*ef t (√b)⁻¹ := by
  have := intervalIntegral.smul_integral_comp_mul_left (a:=0) (b:=1) (fun v => exp (-t*v^2)) (√b)⁻¹
  --> this : (√b)⁻¹ • ∫ (x : ℝ) in 0..1, rexp (-t * ((√b)⁻¹ * x) ^ 2) = ∫ (x : ℝ) in (√b)⁻¹ * 0..(√b)⁻¹ * 1, rexp (-t * x ^ 2)
  simp only [mul_zero,mul_one,mul_pow,inv_pow,sq_sqrt hb.le,smul_eq_mul] at this
  --> this : (√b)⁻¹ * ∫ (x : ℝ) in 0..1, rexp (-t * (b⁻¹ * x ^ 2)) = ∫ (x : ℝ) in 0..(√b)⁻¹, rexp (-t * x ^ 2)
  rw [ef,← this]; /-> ⊢ J b t = cpi * ((√b)⁻¹ * ∫ (x : ℝ) in 0..1, rexp (-t * (b⁻¹ * x ^ 2))) -/ simp [J,boys,div_eq_mul_inv,mul_assoc]
lemma efd (t u) : HasDerivAt (ef t) (exp (-t*u^2)) u := (Continuous.integral_hasStrictDerivAt (by fun_prop) 0 u).hasDerivAt
lemma Jd {b:ℝ} (hb:0 < b) (t) : HasDerivAt (J · t) (-(π*G b t)) b := by
  have := ((efd t _).comp b ((hasDerivAt_sqrt hb.ne').inv (by positivity))).const_mul cpi
  --> this : HasDerivAt (fun y => cpi * (ef t ∘ (fun x => √x)⁻¹) y) (cpi * (rexp (-t * (fun x => √x)⁻¹ b ^ 2) * (-(1 / (2 * √b)) / √b ^ 2))) b
  refine (this.congr_of_eventuallyEq ((lt_mem_nhds hb).mono fun x h => Jef h t)).congr_deriv ?_
  --> ⊢ cpi * (rexp (-t * (fun x => √x)⁻¹ b ^ 2) * (-(1 / (2 * √b)) / √b ^ 2)) = -(π * G b t)
  simp only [G,cpi,Pi.inv_apply,inv_pow,sqrt_mul pi_pos.le,mul_pow,pow_succ _ 2,sq_sqrt hb.le,sq_sqrt pi_pos.le]
  --> ⊢ 2 / √π * (rexp (-t * b⁻¹) * (-(1 / (2 * √b)) / b)) = -(π * (rexp (-t / b) / (π * b * (√π * √b))))
  field_simp
lemma Jlim (t) : Tendsto (J · t) atTop (𝓝 0) := by
  have := ((efd t 0).continuousAt.tendsto.comp (tendsto_inv_atTop_zero.comp tendsto_sqrt_atTop)).const_mul cpi
  --> this : Tendsto (fun x => cpi * (ef t ∘ (fun r => r⁻¹) ∘ fun x => √x) x) atTop (𝓝 (cpi * ef t 0))
  rw [show ef t 0=0 by simp [ef],mul_zero] at this
  --> this : Tendsto (fun x => cpi * (ef t ∘ (fun r => r⁻¹) ∘ fun x => √x) x) atTop (𝓝 0)
  exact this.congr' ((eventually_gt_atTop 0).mono fun x h => (Jef h t).symm)
lemma JI {b:ℝ} (hb:0 < b) (t) : IntegrableOn (fun w => π*G (b+w) t) (Set.Ioi 0) ∧ ∫ w in Set.Ioi 0, π*G (b+w) t = J b t := by
  have d : ∀ w∈Set.Ici (0:ℝ), HasDerivAt (fun w => -J (b+w) t) (π*G (b+w) t) w := fun w (h:0 ≤ w) => by
    --> w : ℝ;  h : 0 ≤ w  ⊢ HasDerivAt (fun w => -J (b + w) t) (π * G (b + w) t) w
    simpa using ((Jd (b:=b+w) (by positivity) t).comp_const_add b w).fun_neg
  have p : ∀ w∈Set.Ioi (0:ℝ), 0 ≤ π*G (b+w) t := fun w (h:0 < w) => by unfold G; /-> w : ℝ;  h : 0 < w  ⊢ 0 ≤ π * (rexp (-t / (b + w)) / √(π * (b + w)) ^ 3) -/ positivity
  have l := ((Jlim t).comp (tendsto_atTop_add_const_left _ b tendsto_id)).neg
  --> l : Tendsto (fun x => -((fun x => J x t) ∘ fun x => b + id x) x) atTop (𝓝 (-0))
  exact ⟨integrableOn_Ioi_deriv_of_nonneg' d p l, by simpa using integral_Ioi_of_hasDerivAt_of_nonneg' d p l⟩
lemma gI {r:ℝ} (h:0 < r) : cpi*∫ v in Set.Ioi 0, exp (-r^2*v^2) = 1/r := by
  rw [integral_gaussian_Ioi, sqrt_div pi_pos.le, sqrt_sq h.le,cpi]; /-> ⊢ 2 / √π * (√π / r / 2) = 1 / r -/ field_simp
lemma Jle {b r:ℝ} (hb:0 < b) (h:0 < r) : J b (r^2) ≤ 1/r := by
  rw [Jef hb,← gI h,ef,intervalIntegral.integral_of_le (by positivity)]
  --> ⊢ cpi * ∫ (x : ℝ) in Set.Ioc 0 (√b)⁻¹, rexp (-r ^ 2 * x ^ 2) ∂volume ≤ cpi * ∫ (v : ℝ) in Set.Ioi 0, rexp (-r ^ 2 * v ^ 2)
  exact mul_le_mul_of_nonneg_left (setIntegral_mono_set (integrable_exp_neg_mul_sq (by positivity)).integrableOn (.of_forall fun _ => (exp_pos _).le) Set.Ioc_subset_Ioi_self.eventuallyLE) (by unfold cpi; /-> ⊢ 0 ≤ 2 / √π -/ positivity)
lemma J0 {r:ℝ} (h:0 < r) : ∫ w in Set.Ioi 0, π*G w (r^2) = 1/r := by
  rw [← gI h,← integral_comp_rpow_Ioi _ (p:=-2) (by simp),← integral_const_mul]
  refine setIntegral_congr_fun measurableSet_Ioi fun x (hx:0 < x) => ?_
  have : (-2-1:ℝ) = -3 := by norm_num
  simp only [this,rpow_neg hx.le,rpow_ofNat,G,cpi,sqrt_mul pi_pos.le,sqrt_inv,sqrt_sq hx.le,mul_pow,pow_succ _ 2,sq_sqrt pi_pos.le,abs_neg,abs_two,smul_eq_mul]
  field_simp
lemma NC {b:ℝ} (hb:0 < b) (A B) : HI (fun x => N b A x*(1/‖x-B‖)) (J b (‖A-B‖^2)) := by
  obtain ⟨i,e⟩ := tonelli (μ:=volume) (f:=fun p:Space×ℝ => π*(N b A p.1*N p.2 B p.1)) (by unfold N G; fun_prop) (JI hb (‖A-B‖^2)).1
    ((ae_restrict_mem measurableSet_Ioi).mono fun w (h:0 < w) => ⟨fun x => by unfold N G; positivity,((NN hb h A B).mul π).i,((NN hb h A B).mul π).e⟩)
  --> i : Integrable (fun p => π * (N b A p.1 * N p.2 B p.1)) (volume.prod (volume.restrict (Set.Ioi 0)))
  --> e : ∫ (p : Space × ℝ), π * (N b A p.1 * N p.2 B p.1) ∂volume.prod (volume.restrict (Set.Ioi 0)) = ∫ (y : ℝ) in Set.Ioi 0, π * G (b + y) (‖A - B‖ ^ 2)
  have k : ∀ᵐ x, ∫ w in Set.Ioi 0, π*(N b A x*N w B x) = N b A x*(1/‖x-B‖) := by
    filter_upwards [Measure.ae_ne volume B] with x h
    --> x : Space;  h : x ≠ B
    rw [← J0 (norm_sub_pos_iff.2 h),← integral_const_mul]; /-> ⊢ ∫ (w : ℝ) in Set.Ioi 0, π * (N b A x * N w B x) = ∫ (a : ℝ) in Set.Ioi 0, N b A x * (π * G a (‖x - B‖ ^ 2)) -/ simp only [N,mul_left_comm]
  exact ⟨i.integral_prod_left.congr k, by rw [← integral_congr_ae k,← (JI hb _).2,← e,integral_prod _ i]⟩
lemma NJ {a b:ℝ} (ha:0 < a) (hb:0 < b) (A B) : HI (fun x => N b A x*J a (‖x-B‖^2)) (J (b+a) (‖A-B‖^2)) := by
  have j := JI (add_pos hb ha) (‖A-B‖^2)
  --> j : IntegrableOn (fun w => π * G (b + a + w) (‖A - B‖ ^ 2)) (Set.Ioi 0) volume ∧ ∫ (w : ℝ) in Set.Ioi 0, π * G (b + a + w) (‖A - B‖ ^ 2) = J (b + a) (‖A - B‖ ^ 2)
  obtain ⟨i,e⟩ := tonelli (μ:=volume) (f:=fun p:Space×ℝ => π*(N b A p.1*N (a+p.2) B p.1)) (by unfold N G; fun_prop) j.1
    ((ae_restrict_mem measurableSet_Ioi).mono fun w (h:0 < w) => by
      --> w : ℝ;  h : 0 < w
      --> ⊢ (∀ (x : Space), 0 ≤ π * (N b A (x, w).1 * N (a + (x, w).2) B (x, w).1)) ∧ Integrable (fun x => π * (N b A (x, w).1 * N (a + (x, w).2) B (x, w).1)) volume ∧ ∫ (x : Space), π * (N b A (x, w).1 * N (a + (x, w).2) B (x, w).1) = π * G (b + a + w) (‖A - B‖ ^ 2)
      have := (NN hb (add_pos ha h) A B).mul π
      --> this : HI (fun x => π * (N b A x * N (a + w) B x)) (π * N (b + (a + w)) B A)
      exact ⟨fun x => by unfold N G; positivity,this.i,by rw [add_assoc]; /-> ⊢ ∫ (x : Space), π * (N b A (x, w).1 * N (a + (x, w).2) B (x, w).1) = π * G (b + (a + w)) (‖A - B‖ ^ 2) -/ exact this.e⟩)
  --> i : Integrable (fun p => π * (N b A p.1 * N (a + p.2) B p.1)) (volume.prod (volume.restrict (Set.Ioi 0)))
  --> e : ∫ (p : Space × ℝ), π * (N b A p.1 * N (a + p.2) B p.1) ∂volume.prod (volume.restrict (Set.Ioi 0)) = ∫ (y : ℝ) in Set.Ioi 0, π * G (b + a + y) (‖A - B‖ ^ 2)
  refine (hi i.integral_prod_left).cg (fun x => ?_) (by rw [← j.2,← e,integral_prod _ i])
  --> x : Space
  --> ⊢ N b A x * J a (‖x - B‖ ^ 2) = ∫ (y : ℝ) in Set.Ioi 0, π * (N b A (x, y).1 * N (a + (x, y).2) B (x, y).1)
  rw [← (JI ha _).2,← integral_const_mul]; /-> ⊢ ∫ (a_1 : ℝ) in Set.Ioi 0, N b A x * (π * G (a + a_1) (‖x - B‖ ^ 2)) = … -/ simp only [N,mul_left_comm]
lemma NNC {a b:ℝ} (ha:0 < a) (hb:0 < b) (A B) : HI (fun p:Space×Space => N b B p.2*(N a A p.1*(1/‖p.1-p.2‖))) (J (a+b) (‖A-B‖^2)) := by
  have j := NJ ha hb B A
  --> j : HI (fun x => N b B x * J a (‖x - A‖ ^ 2)) (J (b + a) (‖B - A‖ ^ 2))
  simp only [norm_sub_rev _ A,add_comm b] at j
  --> j : HI (fun x => N b B x * J a (‖A - x‖ ^ 2)) (J (a + b) (‖A - B‖ ^ 2))
  obtain ⟨i,e⟩ := tonelli (μ:=volume) (f:=fun p:Space×Space => N b B p.2*(N a A p.1*(1/‖p.1-p.2‖))) (by fun_prop) j.i
    (.of_forall fun y => ⟨fun x => by unfold N G; positivity,((NC ha A y).mul (N b B y)).i,((NC ha A y).mul (N b B y)).e⟩)
  --> i : Integrable (fun p => N b B p.2 * (N a A p.1 * (1 / ‖p.1 - p.2‖))) (volume.prod volume)
  --> e : ∫ (p : Space × Space), N b B p.2 * (N a A p.1 * (1 / ‖p.1 - p.2‖)) ∂volume.prod volume = ∫ (y : Space), N b B y * J a (‖A - y‖ ^ 2)
  exact ⟨i,e.trans j.e⟩
lemma Jpd {ι} (s:Finset ι) (q b:ι→ℝ) (A:ι→Space) (h:∀ i∈s, 0 < b i) : 0 ≤ ∑ i∈s, ∑ j∈s, q i*q j*J (b i+b j) (‖A i-A j‖^2) := by
  have k : ∀ w∈Set.Ioi (0:ℝ), 0 ≤ ∑ i∈s, ∑ j∈s, q i*q j*(π*G (b i+b j+w) (‖A i-A j‖^2)) := fun w (hw:0 < w) => by
    --> w : ℝ;  hw : 0 < w  ⊢ 0 ≤ ∑ i ∈ s, ∑ j ∈ s, q i * q j * (π * G (b i + b j + w) (‖A i - A j‖ ^ 2))
    have := (HI.sum s fun i hi => HI.sum s fun j hj => ((NN (add_pos (h i hi) (half_pos hw)) (add_pos (h j hj) (half_pos hw)) (A i) (A j)).mul π).mul (q i*q j)).cg (g:=fun x => π*(∑ i∈s, q i*N (b i+w/2) (A i) x)^2) (fun x => by rw [sq,sum_mul_sum]; simp only [mul_sum]; congr! 2; ring) rfl
    --> this : HI (fun x => π * (∑ i ∈ s, q i * N (b i + w / 2) (A i) x) ^ 2) (∑ i ∈ s, ∑ i_1 ∈ s, q i * q i_1 * (π * N (b i + w / 2 + (b i_1 + w / 2)) (A i_1) (A i)))
    refine (this.nn fun x => by positivity).trans_eq ?_
    --> ⊢ ∑ i ∈ s, ∑ i_1 ∈ s, q i * q i_1 * (π * N (b i + w / 2 + (b i_1 + w / 2)) (A i_1) (A i)) = …
    unfold N; congr! 5; /-> x✝¹ : ι;  a✝¹ : x✝¹ ∈ s;  x✝ : ι;  a✝ : x✝ ∈ s  ⊢ b x✝¹ + w / 2 + (b x✝ + w / 2) = b x✝¹ + b x✝ + w -/ ring
  refine (setIntegral_nonneg (μ:=volume) measurableSet_Ioi k).trans_eq ?_
  --> ⊢ ∫ (x : ℝ) in Set.Ioi 0, ∑ i ∈ s, ∑ j ∈ s, q i * q j * (π * G (b i + b j + x) (‖A i - A j‖ ^ 2)) = …
  letI : MeasureSpace ℝ := ⟨volume.restrict (Set.Ioi 0)⟩
  exact (HI.sum s fun i hi => HI.sum s fun j hj => HI.mul ⟨(JI (add_pos (h i hi) (h j hj)) _).1,(JI (add_pos (h i hi) (h j hj)) _).2⟩ _).e
def Js (s b t:ℝ) := 801*J (s+b) t-800*J (0.999*s+b) t
def Jss (s v t:ℝ) := 801*Js s v t-800*Js s (0.999*v) t
lemma Jss_le {s v t:ℝ} (hs:0 < s) (hv:0 < v) (ht:0 ≤ t) : Jss s v t ≤ J (s+v) t := by
  wlog h : v ≤ s
  --> this : ∀ {s v t : ℝ}, 0 < s → 0 < v → 0 ≤ t → v ≤ s → Jss s v t ≤ J (s + v) t;  h : ¬v ≤ s
  · have := this hv hs ht (by linarith)
    --> this : Jss v s t ≤ J (v + s) t
    simp only [Jss,Js,add_comm] at *; linarith
  --> h : v ≤ s
  have d (c:ℝ) (hc:0 < c) (x) (hx:0 < x) := (Jd (add_pos hx hc) t).comp_add_const x c
  --> d : ∀ (c : ℝ), 0 < c → ∀ (x : ℝ), 0 < x → HasDerivAt (fun x => J (x + c) t) (-(π * G (x + c) t)) x
  have mv (f f':ℝ→ℝ) (a b:ℝ) (ab:a < b) (k:∀ x, a ≤ x → HasDerivAt f (f' x) x ∧ f' x ≤ 0) : f b ≤ f a := by
    obtain ⟨c,hc,e⟩ := exists_hasDerivAt_eq_slope f f' ab (fun x hx => (k x hx.1).1.continuousAt.continuousWithinAt) (fun x hx => (k x hx.1.le).1)
    --> c : ℝ;  hc : c ∈ Set.Ioo a b;  e : f' c = (f b - f a) / (b - a)
    have := (k c hc.1.le).2
    --> this : f' c ≤ 0
    rw [e,div_le_iff₀ (by linarith)] at this; /-> this : f b - f a ≤ 0 * (b - a) -/ linarith
  have a := mv (J · t) _ (s+0.999*v) (s+v) (by linarith) fun x hx => ⟨Jd (by linarith) t, by have := Gpos (b:=x) (by linarith) t; /-> x : ℝ;  hx : s + 0.999 * v ≤ x;  this : 0 < G x t  ⊢ -(π * G x t) ≤ 0 -/ nlinarith [pi_pos]⟩
  --> a : J (s + v) t ≤ J (s + 0.999 * v) t
  have b := mv (fun x => 801*J (x+v) t-800*J (x+0.999*v) t) _ (0.999*s) s (by linarith) fun x hx => ⟨((d v hv x (by linarith)).const_mul 801).sub ((d _ (by positivity) x (by linarith)).const_mul 800), by
    --> x : ℝ;  hx : 0.999 * s ≤ x  ⊢ 801 * -(π * G (x + v) t) - 800 * -(π * G (x + 0.999 * v) t) ≤ 0
    have x0 : 0 < x := by linarith
    have : G (x+0.999*v) t ≤ 1.0004^3*G (x+v) t := by
      have q : √(π*(x+v))/1.0004 ≤ √(π*(x+0.999*v)) := by
        apply le_sqrt_of_sq_le; rw [div_pow,sq_sqrt (by positivity),mul_div_assoc]; gcongr _*?_; norm_num at *; /-> a : J (s + v) t ≤ J (s + 999 / 1000 * v) t;  hx : 999 / 1000 * s ≤ x  ⊢ (x + v) / (6255001 / 6250000) ≤ x + 999 / 1000 * v -/ linarith
      calc _ ≤ exp (-t/(x+v))/(√(π*(x+v))/1.0004)^3 := by unfold G; simp only [neg_div]; gcongr; /-> ⊢ 0.999 * v ≤ v -/ linarith
        _ = _ := by unfold G; /-> ⊢ rexp (-t / (x + v)) / (√(π * (x + v)) / 1.0004) ^ 3 = 1.0004 ^ 3 * (rexp (-t / (x + v)) / √(π * (x + v)) ^ 3) -/ field_simp
    have p := Gpos (add_pos x0 hv) t
    --> p : 0 < G (x + v) t
    nlinarith [pi_pos]⟩
  --> b : 801 * J (s + v) t - 800 * J (s + 0.999 * v) t ≤ 801 * J (0.999 * s + v) t - 800 * J (0.999 * s + 0.999 * v) t
  simp only [Jss,Js] at *; /-> ⊢ 801 * (801 * J (s + v) t - 800 * J (0.999 * s + v) t) - 800 * (801 * J (s + 0.999 * v) t - 800 * J (0.999 * s + 0.999 * v) t) ≤ J (s + v) t -/ linarith
lemma tri {ι} [Fintype ι] [LinearOrder ι] [LocallyFiniteOrderBot ι] (f:ι→ι→ℝ) (h:∀ i j, f i j=f j i) : ∑ i, ∑ j, f i j = 2*∑ i, ∑ j∈Iio i, f i j+∑ i, f i i := by
  have e (i) : ∑ j∈Iio i, f i j = ∑ j, if j < i then f i j else 0 := by rw [← sum_filter]; congr; ext; /-> ⊢ a✝ ∈ Iio i ↔ a✝ ∈ {a | a < i} -/ simp
  have k (i j) : f i j = (if j < i then f i j else 0)+(if i < j then f j i else 0)+if i=j then f i j else 0 := by have := h i j; /-> this : f i j = f j i -/ grind
  rw [sum_congr rfl fun i _ => sum_congr rfl fun j _ => k i j]
  --> ⊢ ∑ i, ∑ j, (((if j < i then f i j else 0) + if i < j then f j i else 0) + if i = j then f i j else 0) = …
  simp only [e,sum_add_distrib,sum_ite_eq,mem_univ,if_true]; rw [sum_comm (f:=fun i j => if i < j then f j i else 0)]; /-> ⊢ ((∑ x, ∑ x_1, if x_1 < x then f x x_1 else 0) + ∑ y, ∑ x, if x < y then f y x else 0) + ∑ x, f x x = (2 * ∑ x, ∑ x_1, if x_1 < x then f x x_1 else 0) + ∑ x, f x x -/ ring
lemma onsager {n} (x:Fin n→Space) (hx:∀ i j, i≠j → x i≠x j) (s:Fin n→ℝ) (hs:∀ i, 0 < s i) (m) (q b:ℕ→ℝ) (A:ℕ→Space) (hb:∀ a < m, 0 < b a) :
    ∑ i, (∑ a∈range m, q a*Js (s i) (b a) (‖x i-A a‖^2)-Numerics.selfe (s i)) - (∑ a∈range m, ∑ c∈range m, q a*q c*J (b a+b c) (‖A a-A c‖^2))/2 ≤ ∑ i, ∑ j∈Iio i, 1/‖x i-x j‖ := by
  have p := Jpd ((univ.disjSum univ).disjSum (range m)) (Sum.elim (Sum.elim (fun _ => 801) fun _ => -800) (-q ·)) (Sum.elim (Sum.elim s (0.999*s ·)) b) (Sum.elim (Sum.elim x x) A) (by
    --> ⊢ ∀ i ∈ (univ.disjSum univ).disjSum (range m), 0 < Sum.elim (Sum.elim s fun x => 0.999 * s x) b i
    rintro ((i|i)|i) h
    --> i : Fin n;  h : Sum.inl (Sum.inl i) ∈ (univ.disjSum univ).disjSum (range m)
    --> ⊢ 0 < Sum.elim (Sum.elim s fun x => 0.999 * s x) b (Sum.inl (Sum.inl i))
    · exact hs i
    --> i : Fin n;  h : Sum.inl (Sum.inr i) ∈ (univ.disjSum univ).disjSum (range m)
    --> ⊢ 0 < Sum.elim (Sum.elim s fun x => 0.999 * s x) b (Sum.inl (Sum.inr i))
    · exact mul_pos (by norm_num) (hs i)
    --> i : ℕ;  h : Sum.inr i ∈ (univ.disjSum univ).disjSum (range m)
    --> ⊢ 0 < Sum.elim (Sum.elim s fun x => 0.999 * s x) b (Sum.inr i)
    · exact hb i (by simpa using h))
  --> p : 0 ≤ ∑ i ∈ (univ.disjSum univ).disjSum (range m), ∑ j ∈ (univ.disjSum univ).disjSum (range m), Sum.elim (Sum.elim (fun x => 801) fun x => -800) (fun x => -q x) i * Sum.elim (Sum.elim (fun x => 801) fun x => -800) (fun x => -q x) j * J (Sum.elim (Sum.elim s fun x => 0.999 * s x) b i + Sum.elim (Sum.elim s fun x => 0.999 * s x) b j) (‖Sum.elim (Sum.elim x x) A i - Sum.elim (Sum.elim x x) A j‖ ^ 2)
  have t := tri (fun i j => Jss (s i) (s j) (‖x i-x j‖^2)) (fun i j => by simp only [Jss,Js,add_comm,norm_sub_rev]; ring)
  --> t : ∑ i, ∑ j, Jss (s i) (s j) (‖x i - x j‖ ^ 2) = 2 * ∑ i, ∑ j < i, Jss (s i) (s j) (‖x i - x j‖ ^ 2) + ∑ i, Jss (s i) (s i) (‖x i - x i‖ ^ 2)
  have l : ∑ i, ∑ j∈Iio i, Jss (s i) (s j) (‖x i-x j‖^2) ≤ ∑ i, ∑ j∈Iio i, 1/‖x i-x j‖ := sum_le_sum fun i _ => sum_le_sum fun j h =>
    (Jss_le (hs i) (hs j) (sq_nonneg _)).trans (Jle (add_pos (hs i) (hs j)) (norm_sub_pos_iff.2 (hx i j (mem_Iio.1 h).ne')))
  have e (i) : Jss (s i) (s i) (‖x i-x i‖^2) = 2*Numerics.selfe (s i) := by simp [Jss,Js,Numerics.selfe,add_comm]; /-> ⊢ 801 * (801 * J (s i + s i) 0 - 800 * J (s i + 0.999 * s i) 0) - 800 * (801 * J (s i + 0.999 * s i) 0 - 800 * J (0.999 * s i + 0.999 * s i) 0) = 2 * ((641601 * J (s i + s i) 0 - 1281600 * J (s i + 0.999 * s i) 0 + 640000 * J (0.999 * s i + 0.999 * s i) 0) / 2) -/ ring
  simp only [e] at t
  --> t : … = … + ∑ x, 2 * Numerics.selfe (s x)
  simp only [sum_disjSum,Sum.elim_inl,Sum.elim_inr,sum_add_distrib,sum_comm (s:=range m) (t:=(univ:Finset (Fin n))),norm_sub_rev (A _) (x _),add_comm (b _) (s _),add_comm (b _) (_*s _),mul_neg,neg_mul,neg_neg,sum_neg_distrib] at p
  generalize ∑ a∈range m, ∑ c∈range m, q a*q c*J (b a+b c) (‖A a-A c‖^2) = D at *
  --> D : ℝ  ⊢ … - D / 2 ≤ ∑ i, ∑ j < i, 1 / ‖x i - x j‖
  generalize ∑ i, ∑ j∈Iio i, Jss (s i) (s j) (‖x i-x j‖^2) = E at *
  --> E : ℝ;  l : E ≤ ∑ i, ∑ j < i, 1 / ‖x i - x j‖
  --> t : ∑ i, ∑ j, Jss (s i) (s j) (‖x i - x j‖ ^ 2) = 2 * E + ∑ x, 2 * Numerics.selfe (s x)
  simp only [Jss,Js,mul_sub,sum_sub_distrib,mul_assoc,mul_left_comm (q _) 801,mul_left_comm (q _) 800,← mul_sum] at p t ⊢
  --> t : 801 * (801 * ∑ i, ∑ i_1, J (s i + s i_1) (‖x i - x i_1‖ ^ 2)) - 801 * (800 * ∑ i, ∑ i_1, J (0.999 * s i + s i_1) (‖x i - x i_1‖ ^ 2)) - (800 * (801 * ∑ i, ∑ i_1, J (s i + 0.999 * s i_1) (‖x i - x i_1‖ ^ 2)) - 800 * (800 * ∑ i, ∑ i_1, J (0.999 * s i + 0.999 * s i_1) (‖x i - x i_1‖ ^ 2))) = 2 * E + 2 * ∑ i, Numerics.selfe (s i)
  --> ⊢ 801 * ∑ i, ∑ i_1 ∈ range m, q i_1 * J (s i + b i_1) (‖x i - A i_1‖ ^ 2) - 800 * ∑ i, ∑ i_1 ∈ range m, q i_1 * J (0.999 * s i + b i_1) (‖x i - A i_1‖ ^ 2) - ∑ x, Numerics.selfe (s x) - D / 2 ≤ ∑ i, ∑ j < i, 1 / ‖x i - x j‖
  linarith
end P
end
end
section
open MeasureTheory Finset Real Filter Topology
set_option maxHeartbeats 1000000
noncomputable section
namespace P
abbrev Cf (n:ℕ) := Fin n→Space
def ev (k:Fin 3) : Space := EuclideanSpace.single k 1
def spl {n} (i:Fin (n+1)) : Cf (n+1) ≃ᵐ Space×Cf n := MeasurableEquiv.piFinSuccAbove (fun _ => Space) i
lemma splm {n} (i:Fin (n+1)) : MeasurePreserving (spl i) := volume_preserving_piFinSuccAbove _ i
lemma HI.prod {α β} [MeasureSpace α] [MeasureSpace β] [SFinite (volume:Measure α)] [SFinite (volume:Measure β)] {f:α→ℝ} {g:β→ℝ} {a b} (h:HI f a) (k:HI g b) : HI (fun p:α×β => f p.1*g p.2) (a*b) :=
  ⟨h.i.mul_prod k.i, by rw [← h.e,← k.e]; exact integral_prod_mul f g⟩
lemma HI.one {n} (i:Fin n) {f:Fin n→Space→ℝ} {a:Fin n→ℝ} {F:Space→ℝ} {b} (h:∀ k, HI (f k) (a k)) (H:HI F b) :
    HI (fun x:Cf n => F (x i)*∏ k∈univ.erase i, f k (x k)) (b*∏ k∈univ.erase i, a k) := by
  refine (HI.pi (f:=fun k x => if k=i then F x else f k x) (a:=fun k => if k=i then b else a k) fun k => by by_cases e:k=i <;> simp [e,H,h]).cg (fun x => ?_) ?_ <;>
  simp [prod_ite,filter_ne',filter_eq']
lemma HI.two {n} {i j:Fin (n+2)} (ij:j≠i) {f:Fin (n+2)→Space→ℝ} {a:Fin (n+2)→ℝ} {F:Space×Space→ℝ} {b} (h:∀ k, HI (f k) (a k)) (H:HI F b) :
    HI (fun x:Cf (n+2) => F (x i,x j)*∏ k∈(univ.erase i).erase j, f k (x k)) (b*∏ k∈(univ.erase i).erase j, a k) := by
  obtain ⟨j,rfl⟩ := Fin.exists_succAbove_eq ij
  --> j : Fin (n + 1);  ij : i.succAbove j ≠ i
  --> ⊢ HI (fun x => F (x i, x (i.succAbove j)) * ∏ k ∈ (univ.erase i).erase (i.succAbove j), f k (x k)) (b * ∏ k ∈ (univ.erase i).erase (i.succAbove j), a k)
  have e (g:Fin (n+2)→ℝ) : ∏ k∈(univ.erase i).erase (i.succAbove j), g k = ∏ k, g (i.succAbove (j.succAbove k)) := by
    rw [← filter_ne',← filter_ne',prod_filter,prod_filter,Fin.prod_univ_succAbove _ i,Fin.prod_univ_succAbove _ j]; /-> ⊢ (if i ≠ i then if i ≠ i.succAbove j then g i else 1 else 1) * ((if i.succAbove j ≠ i then if i.succAbove j ≠ i.succAbove j then g (i.succAbove j) else 1 else 1) * ∏ i_1, if i.succAbove (j.succAbove i_1) ≠ i then if i.succAbove (j.succAbove i_1) ≠ i.succAbove j then g (i.succAbove (j.succAbove i_1)) else 1 else 1) = … -/ simp
  simp only [e]
  --> ⊢ HI (fun x => F (x i, x (i.succAbove j)) * ∏ k, f (i.succAbove (j.succAbove k)) (x (i.succAbove (j.succAbove k)))) (b * ∏ k, a (i.succAbove (j.succAbove k)))
  exact (((H.prod (HI.pi fun k => h (i.succAbove (j.succAbove k)))).comp MeasurableEquiv.prodAssoc.symm volume_preserving_prodAssoc.symm).comp ((MeasurableEquiv.refl _).prodCongr (spl j)) ((MeasurePreserving.id volume).prod (splm j))).comp (spl i) (splm i)
lemma pr1 {n} (f:Fin n→ℝ) (i) : ∏ k, f k = f i*∏ k∈univ.erase i, f k := (mul_prod_erase _ _ (mem_univ i)).symm
lemma pr2 {n} (f:Fin n→ℝ) {i j} (h:j≠i) : ∏ k, f k = f i*(f j*∏ k∈(univ.erase i).erase j, f k) := by rw [pr1 f i,mul_prod_erase _ f (a:=j) (by simpa)]
structure CS {α} [TopologicalSpace α] (f:α→ℝ) : Prop where
  c : Continuous f
  s : HasCompactSupport f
section
variable {α:Type*} [NormedAddCommGroup α] {f g:α→ℝ}
lemma CS.mul (h:CS f) (k:Continuous g) : CS fun x => g x*f x := ⟨k.mul h.c,h.s.mul_left⟩
lemma CS.sq (h:CS f) : CS fun x => f x^2 := by simpa only [pow_two] using h.mul h.c
structure Sm [NormedSpace ℝ α] (f:α→ℝ) : Prop where
  d : ContDiff ℝ 1 f
  s : HasCompactSupport f
lemma Sm.cs [NormedSpace ℝ α] (h:Sm f) : CS f := ⟨h.d.continuous,h.s⟩
lemma Sm.df [NormedSpace ℝ α] (h:Sm f) (v) : CS fun x => fderiv ℝ f x v := ⟨(h.d.continuous_fderiv (by simp)).clm_apply continuous_const,h.s.fderiv_apply ℝ v⟩
lemma Sm.at [NormedSpace ℝ α] (h:Sm f) (x) : HasFDerivAt f (fderiv ℝ f x) x := (h.d.differentiable (by simp) x).hasFDerivAt
variable [MeasureSpace α] [BorelSpace α]
lemma CS.i [IsFiniteMeasureOnCompacts (volume:Measure α)] (h:CS f) : Integrable f := h.c.integrable_of_hasCompactSupport h.s
lemma CS.mi (h:CS f) (k:Integrable g) : Integrable fun x => g x*f x := by
  obtain ⟨C,b⟩ := h.s.exists_bound_of_continuous h.c
  --> C : ℝ;  b : ∀ (x : α), ‖f x‖ ≤ C
  exact k.mul_bdd h.c.aestronglyMeasurable (.of_forall b)
lemma CS.dom (h:CS f) {w:α→ℝ} (c:Continuous g) (p:∀ x, 0 < g x) (k:Integrable fun x => g x*w x) : Integrable fun x => w x*f x :=
  ((h.mul (c.inv₀ fun x => (p x).ne')).mi k).congr (.of_forall fun x => by have := p x; simp only [Pi.inv_apply]; /-> this : 0 < g x  ⊢ g x * w x * ((g x)⁻¹ * f x) = w x * f x -/ field_simp)
end
def Tame (W:Space→ℝ) := Integrable fun x => N 1 0 x*W x
lemma Tame.i {W f} (h:Tame W) (k:CS f) : Integrable fun x => W x*f x := k.dom (Nco 1 0) (fun _ => Gpos one_pos _) h
lemma Tame.n {W n} {f:Cf n→ℝ} (h:Tame W) (k:CS f) (i) : Integrable fun x => W (x i)*f x :=
  k.dom (g:=fun x => ∏ k, N 1 0 (x k)) (by fun_prop) (fun _ => prod_pos fun _ _ => Gpos one_pos _)
    ((HI.one i (fun _ => NI one_pos 0) (hi h)).cg (fun x => by rw [pr1 _ i]; ring) rfl).i
lemma CS.pair {n} {f:Cf (n+2)→ℝ} (k:CS f) {i j} (h:j≠i) : Integrable fun x => 1/‖x i-x j‖*f x :=
  k.dom (g:=fun x => ∏ k, N 1 0 (x k)) (by fun_prop) (fun _ => prod_pos fun _ _ => Gpos one_pos _)
    ((HI.two h (fun _ => NI one_pos 0) (NNC one_pos one_pos 0 0)).cg (fun x => by rw [pr2 _ h]; ring) rfl).i
def ins {n} (i:Fin (n+1)) (y:Space) (r:Cf n) : Cf (n+1) := i.insertNth y r
@[simp] lemma ins_i {n} (i:Fin (n+1)) (y r) : ins i y r i = y := by simp [ins]
@[fun_prop] lemma insc {n} (i:Fin (n+1)) : Continuous fun p:Space×Cf n => ins i p.1 p.2 := continuous_fst.finInsertNth (A:=fun _ => Space) i continuous_snd
lemma HI.sl {n} {f:Cf (n+1)→ℝ} {a} (h:HI f a) (i) : HI (fun r => ∫ y, f (ins i y r)) a := by
  have := h.comp (spl i).symm (splm i).symm
  exact ⟨this.i.integral_prod_right,(integral_prod_symm _ this.i).symm.trans this.e⟩
lemma Sm.sl {n} {f:Cf (n+1)→ℝ} (h:Sm f) (i r) : Sm (fun y => f (ins i y r)) ∧ ∀ y v, fderiv ℝ (fun y => f (ins i y r)) y v = fderiv ℝ f (ins i y r) (Pi.single i v) := by
  have e (y) : Function.update (ins i 0 r) i y = ins i y r := by simp [ins]
  simp +singlePass only [← e]
  --> ⊢ (Sm fun y => f (Function.update (ins i 0 r) i y)) ∧ ∀ (y v : Space), (fderiv ℝ (fun y => f (Function.update (ins i 0 r) i y)) y) v = (fderiv ℝ f (Function.update (ins i 0 r) i y)) (Pi.single i v)
  refine ⟨⟨h.d.comp (contDiff_update _ _ _),h.s.comp_isClosedEmbedding (isClosedEmbedding_update _ _)⟩,fun y v => ?_⟩
  --> y v : Space
  erw [((h.at _).comp y (hasFDerivAt_update (ins i 0 r) (i:=i) y)).fderiv]
  --> ⊢ (fderiv ℝ f (Function.update (ins i 0 r) i y) ∘SL ContinuousLinearMap.pi (Pi.single i (ContinuousLinearMap.id ℝ Space))) v = …
  simp only [ContinuousLinearMap.comp_apply]; congr 1; ext1 j; /-> j : Fin (n + 1)  ⊢ (ContinuousLinearMap.pi (Pi.single i (ContinuousLinearMap.id ℝ Space))) v j = Pi.single i v j -/ by_cases k:j=i <;> simp [k]
def BI {α} [MeasureSpace α] (e:α→ℝ) := Integrable e ∧ ∃ C, ∀ x, ‖e x‖ ≤ C
lemma BI.mul {α} [MeasureSpace α] {e f:α→ℝ} (h:BI e) (k:Integrable f) : Integrable fun x => e x*f x := h.2.elim fun _ b => k.bdd_mul h.1.1 (.of_forall b)
lemma BI.tame {e} (h:BI e) : Tame e := by simpa only [Tame,mul_comm] using h.mul (NI one_pos 0).i
lemma bessel {ψ:Cf 20→ℝ} (h:CS ψ) (p:Pauli 10 ψ) (n:∫ x, ψ x^2=1) {e:Space→ℝ} (he:BI e) :
    ∃ v:Fin 20→ℝ, (∀ i, HI (fun r:Cf 19 => (∫ y, e y*ψ (ins i y r))^2) (v i)) ∧ ∑ i, v i ≤ 2*∫ y, e y^2 := by
  obtain ⟨C,hC⟩ := h.s.exists_bound_of_continuous h.c
  --> C : ℝ;  hC : ∀ (x : Cf 20), ‖ψ x‖ ≤ C
  obtain ⟨D,hD⟩ := he.2
  --> D : ℝ;  hD : ∀ (x : Space), ‖e x‖ ≤ D
  let a (i:Fin 20) (r:Cf 19) := ∫ y, e y*ψ (ins i y r)
  have ab (i r) : ‖a i r‖ ≤ ∫ y, ‖e y‖*C := norm_integral_le_of_norm_le (he.1.norm.mul_const C) (.of_forall fun y => by rw [norm_mul]; gcongr; /-> i : Fin 20;  r : Cf 19;  y : Space  ⊢ ‖ψ (ins i y r)‖ ≤ C -/ apply hC)
  have ai (i) : Integrable (a i) := by simpa using ((hi (he.tame.n h i)).sl i).i
  let A (i:Fin 20) (x:Cf 20) := e (x i)*a i (i.removeNth x)
  have Ai (i) : BI (A i) := ⟨(((hi he.1).prod (hi (ai i))).comp (spl i) (splm i)).i,_,fun x => norm_mul_le_of_le (hD _) (ab _ _)⟩
  have As (i:Fin 20) (y r) : A i (ins i y r) = a i r*e y := by simp [A,ins,mul_comm]
  have K (i) {f:Cf 20→ℝ} (hf:Integrable f) : HI (fun x => A i x*f x) (∫ r, a i r*∫ y, e y*f (ins i y r)) := by
    refine ⟨(Ai i).mul hf,?_⟩
    --> ⊢ ∫ (x : Cf 20), A i x * f x = ∫ (r : Cf 19), a i r * ∫ (y : Space), e y * f (ins i y r)
    rw [← ((hi ((Ai i).mul hf)).sl i).e]; /-> ⊢ ∫ (x : Cf 19) (y : Space), A i (ins i y x) * f (ins i y x) = … -/ simp only [As,mul_assoc,integral_const_mul]
  let v (i) := ∫ r, a i r*a i r
  refine ⟨v,fun i => by simp only [sq]; exact hi (BI.mul ⟨ai i,_,ab i⟩ (ai i)),?_⟩
  --> ⊢ ∑ i, v i ≤ 2 * ∫ (y : Space), e y ^ 2
  set M := ∫ y, e y^2
  --> ⊢ ∑ i, v i ≤ 2 * M
  have O (i j:Fin 20) (s:i.val < 10 ↔ j.val < 10) : HI (fun x => A i x*A j x) (if i=j then v i*M else 0) := by
    refine (K i (Ai j).1).cg (fun _ => rfl) ?_
    --> ⊢ (if i = j then v i * M else 0) = ∫ (r : Cf 19), a i r * ∫ (y : Space), e y * A j (ins i y r)
    split_ifs with ij
    --> ij : i = j  ⊢ v i * M = ∫ (r : Cf 19), a i r * ∫ (y : Space), e y * A j (ins i y r)
    · subst ij; /-> s : ↑i < 10 ↔ ↑i < 10  ⊢ v i * M = ∫ (r : Cf 19), a i r * ∫ (y : Space), e y * A i (ins i y r) -/ simp only [As,mul_left_comm (e _),integral_const_mul,← sq,← mul_assoc (a _ _),integral_mul_const,v,M]
    --> ij : ¬i = j  ⊢ 0 = ∫ (r : Cf 19), a i r * ∫ (y : Space), e y * A j (ins i y r)
    suffices ∀ r, ∫ y, e y*A j (ins i y r)=0 by simp [this]
    intro r
    --> r : Cf 19
    obtain ⟨x,hx⟩ : ∃ x:Cf 20, ∀ y, ins i y r = Function.update x i y := ⟨ins i 0 r,by simp [ins]⟩
    let F (q:Space×Space) := e q.1*e q.2*ψ (Function.update (Function.update x i q.1) j q.2)
    have Fi : Integrable F (volume.prod volume) := (he.1.mul_prod he.1).mul_bdd (h.c.comp (by fun_prop)).aestronglyMeasurable (.of_forall fun _ => hC _)
    have Fs (q) : F (Prod.swap q) = -F q := by
      simp only [F]; rw [← mul_neg,← p i j ij s]; congr 1
      --> ⊢ e q.swap.1 * e q.swap.2 = e q.1 * e q.2
      · simp [mul_comm]
      --> ⊢ ψ (Function.update (Function.update x i q.swap.1) j q.swap.2) = ψ (Function.update (Function.update x i q.1) j q.2 ∘ ⇑(Equiv.swap i j))
      · congr 1; ext1 k; simp only [Function.comp,Function.update_apply,Equiv.swap_apply_def,Prod.swap]; /-> k : Fin 20  ⊢ (if k = j then q.1 else if k = i then q.2 else x k) = if (if k = i then j else if k = j then i else k) = j then q.2 else if (if k = i then j else if k = j then i else k) = i then q.1 else x (if k = i then j else if k = j then i else k) -/ split_ifs <;> simp_all
    have z := integral_prod_swap (μ:=volume) (ν:=volume) F
    --> z : ∫ (z : Space × Space), F z.swap ∂volume.prod volume = ∫ (z : Space × Space), F z ∂volume.prod volume
    simp only [Fs,integral_neg,integral_prod _ Fi] at z
    --> z : -∫ (x : Space) (y : Space), F (x, y) = ∫ (x : Space) (y : Space), F (x, y)
    simp only [hx]
    --> ⊢ ∫ (y : Space), e y * A j (Function.update x i y) = 0
    simp only [A,a,ins,Fin.insertNth_removeNth,Function.update_of_ne (Ne.symm ij),mul_left_comm _ (e (x j)),integral_const_mul]
    --> ⊢ e (x j) * ∫ (a : Space), e a * ∫ (y : Space), e y * ψ (Function.update (Function.update x i a) j y) = 0
    simp only [F,mul_assoc,integral_const_mul] at z
    --> z : -∫ (x_1 : Space), e x_1 * ∫ (a : Space), e a * ψ (Function.update (Function.update x i x_1) j a) = ∫ (x_1 : Space), e x_1 * ∫ (a : Space), e a * ψ (Function.update (Function.update x i x_1) j a)
    exact mul_eq_zero_of_right _ (by linarith)
  have M0 : 0 ≤ M := integral_nonneg fun _ => sq_nonneg _
  have S (s:Finset (Fin 20)) (hs:∀ i∈s, ∀ j∈s, i.val < 10 ↔ j.val < 10) : ∑ i∈s, v i ≤ M := by
    have q := (((HI.sum s fun i hi => HI.sum s fun j hj => O i j (hs i hi j hj)).sub ((HI.sum s (a:=v) fun i _ => K i h.i).mul (2*∑ i∈s, v i))).add ((HI.mk h.sq.i n).mul ((∑ i∈s, v i)^2))).nn fun x => by
      --> x : Cf 20
      --> ⊢ 0 ≤ ∑ i ∈ s, ∑ i_1 ∈ s, A i x * A i_1 x - (2 * ∑ i ∈ s, v i) * ∑ i ∈ s, A i x * ψ x + (∑ i ∈ s, v i) ^ 2 * ψ x ^ 2
      rw [← sum_mul_sum,← sum_mul]; /-> ⊢ 0 ≤ (∑ i ∈ s, A i x) * ∑ j ∈ s, A j x - (2 * ∑ i ∈ s, v i) * ((∑ i ∈ s, A i x) * ψ x) + (∑ i ∈ s, v i) ^ 2 * ψ x ^ 2 -/ nlinarith only [sq_nonneg (∑ i∈s, A i x-(∑ i∈s, v i)*ψ x)]
    --> q : 0 ≤ (∑ i ∈ s, ∑ i_1 ∈ s, if i = i_1 then v i * M else 0) - (2 * ∑ i ∈ s, v i) * ∑ i ∈ s, v i + (∑ i ∈ s, v i) ^ 2 * 1
    simp [← sum_mul] at q
    --> q : 0 ≤ (∑ i ∈ s, v i) * M - (2 * ∑ i ∈ s, v i) * ∑ i ∈ s, v i + (∑ i ∈ s, v i) ^ 2
    by_contra! c; /-> c : M < ∑ i ∈ s, v i  ⊢ False -/ nlinarith only [q,c,M0]
  rw [← sum_filter_add_sum_filter_not _ (fun i:Fin 20 => i.val < 10),two_mul]
  --> ⊢ ∑ x with ↑x < 10, v x + ∑ x with ¬↑x < 10, v x ≤ M + M
  exact add_le_add (S _ (by decide)) (S _ (by decide))
def g2 (u:Space→ℝ) (x:Space) := ∑ k, fderiv ℝ u x (ev k)^2
lemma Sm.g2 {u} (h:Sm u) : Integrable (g2 u) := integrable_finsetSum _ fun k _ => (h.df _).sq.i
/-- A finite-rank bound for the one-body form `Q`, of trace at most `t`. -/
def FR (Q:(Space→ℝ)→ℝ) (t:ℝ) := ∃ (ι:Type) (s:Finset ι) (g:ι→ℝ) (e:ι→Space→ℝ), (∀ a∈s, 0 ≤ g a ∧ BI (e a)) ∧ ∑ a∈s, g a*(∫ y, e a y^2) ≤ t ∧ ∀ u, Sm u → 0 ≤ Q u+∑ a∈s, g a*(∫ y, e a y*u y)^2
lemma FR.add {P Q R t v} (h:FR P t) (k:FR Q v) (l:∀ u, Sm u → P u+Q u ≤ R u) : FR R (t+v) := by
  obtain ⟨_,s,g,e,a,b,c⟩ := h
  --> w✝ : Type;  s : Finset w✝;  g : w✝ → ℝ;  e : w✝ → Space → ℝ;  a : ∀ a ∈ s, 0 ≤ g a ∧ BI (e a)
  --> b : ∑ a ∈ s, g a * ∫ (y : Space), e a y ^ 2 ≤ t
  --> c : ∀ (u : Space → ℝ), Sm u → 0 ≤ P u + ∑ a ∈ s, g a * (∫ (y : Space), e a y * u y) ^ 2
  obtain ⟨_,s',g',e',a',b',c'⟩ := k
  --> s : Finset w✝¹;  g : w✝¹ → ℝ;  e : w✝¹ → Space → ℝ;  s' : Finset w✝;  g' : w✝ → ℝ
  --> e' : w✝ → Space → ℝ;  a' : ∀ a ∈ s', 0 ≤ g' a ∧ BI (e' a)
  --> b' : ∑ a ∈ s', g' a * ∫ (y : Space), e' a y ^ 2 ≤ v
  --> c' : ∀ (u : Space → ℝ), Sm u → 0 ≤ Q u + ∑ a ∈ s', g' a * (∫ (y : Space), e' a y * u y) ^ 2
  refine ⟨_,s.disjSum s',Sum.elim g g',Sum.elim e e',by simpa using ⟨a,a'⟩,by simpa using add_le_add b b',fun u h => ?_⟩
  --> u : Space → ℝ;  h : Sm u
  --> ⊢ 0 ≤ R u + ∑ a ∈ s.disjSum s', Sum.elim g g' a * (∫ (y : Space), Sum.elim e e' a y * u y) ^ 2
  simp; /-> ⊢ 0 ≤ R u + (∑ x ∈ s, g x * (∫ (y : Space), e x y * u y) ^ 2 + ∑ x ∈ s', g' x * (∫ (y : Space), e' x y * u y) ^ 2) -/ linarith [c u h,c' u h,l u h]
lemma manyb {ψ:Cf 20→ℝ} (h:Sm ψ) (p:Pauli 10 ψ) (n:∫ x, ψ x^2=1) {W t} (w:Tame W) (f:FR (fun u => ∫ x, (1/2*g2 u x+W x*u x^2)) t) :
    ∃ E, HI (fun x => kinetic (fun _ => 1) ψ x+(∑ i, W (x i))*ψ x^2) E ∧ -2*t ≤ E := by
  obtain ⟨_,s,g,e,a,b,c⟩ := f
  --> w✝ : Type;  s : Finset w✝;  g : w✝ → ℝ;  e : w✝ → Space → ℝ;  a : ∀ a ∈ s, 0 ≤ g a ∧ BI (e a)
  --> b : ∑ a ∈ s, g a * ∫ (y : Space), e a y ^ 2 ≤ t
  --> c : ∀ (u : Space → ℝ), Sm u → 0 ≤ (fun u => ∫ (x : Space), 1 / 2 * g2 u x + W x * u x ^ 2) u + ∑ a ∈ s, g a * (∫ (y : Space), e a y * u y) ^ 2
  choose! v v1 v2 using fun i hi => bessel h.cs p n (a i hi).2
  --> v : w✝ → Fin 20 → ℝ
  --> v1 : ∀ i ∈ s, ∀ (i_1 : Fin (19 + 1)), HI (fun r => (∫ (y : Space), e i y * ψ (ins i_1 y r)) ^ 2) (v i i_1)
  --> v2 : ∀ i ∈ s, ∑ i_1, v i i_1 ≤ 2 * ∫ (y : Space), e i y ^ 2
  have k (i) := ((HI.sum univ fun k _ => hi (h.df (Pi.single i (ev k))).sq.i).mul (1/2)).add (hi (w.n h.cs.sq i))
  --> k : ∀ (i : Fin 20), HI (fun x => 1 / 2 * ∑ i_1, (fderiv ℝ ψ x) (Pi.single i (ev i_1)) ^ 2 + W (x i) * ψ x ^ 2) ((1 / 2 * ∑ i_1, ∫ (x : Cf 20), (fderiv ℝ ψ x) (Pi.single i (ev i_1)) ^ 2) + ∫ (x : Cf 20), W (x i) * ψ x ^ 2)
  refine ⟨_,(HI.sum univ fun i _ => k i).cg (fun x => by simp only [kinetic,ev,sum_add_distrib,← sum_mul,← sum_div,← mul_sum]; ring) rfl,?_⟩
  --> ⊢ -2 * t ≤ ∑ i, ((1 / 2 * ∑ i_1, ∫ (x : Cf 20), (fderiv ℝ ψ x) (Pi.single i (ev i_1)) ^ 2) + ∫ (x : Cf 20), W (x i) * ψ x ^ 2)
  have := sum_nonneg (s:=univ) fun i _ => (((k i).sl i).add (HI.sum s fun a ha => (v1 a ha i).mul (g a))).nn fun r => by
    --> i : Fin 20;  x✝ : i ∈ univ;  r : Cf 19
    --> ⊢ 0 ≤ (∫ (y : Space), 1 / 2 * ∑ i_1, (fderiv ℝ ψ (ins i y r)) (Pi.single i (ev i_1)) ^ 2 + W (ins i y r i) * ψ (ins i y r) ^ 2) + ∑ i_1 ∈ s, g i_1 * (∫ (y : Space), e i_1 y * ψ (ins i y r)) ^ 2
    simpa only [g2,(h.sl i r).2,ins_i] using c _ (h.sl i r).1
  --> this : 0 ≤ ∑ i, (((1 / 2 * ∑ i_1, ∫ (x : Cf 20), (fderiv ℝ ψ x) (Pi.single i (ev i_1)) ^ 2) + ∫ (x : Cf 20), W (x i) * ψ x ^ 2) + ∑ i_1 ∈ s, g i_1 * v i_1 i)
  rw [sum_add_distrib,sum_comm (t:=s)] at this
  --> this : 0 ≤ ∑ x, ((1 / 2 * ∑ i, ∫ (x_1 : Cf 20), (fderiv ℝ ψ x_1) (Pi.single x (ev i)) ^ 2) + ∫ (x_1 : Cf 20), W (x_1 x) * ψ x_1 ^ 2) + ∑ y ∈ s, ∑ x, g y * v y x
  have l := sum_le_sum fun i hi => mul_le_mul_of_nonneg_left (v2 i hi) (a i hi).1
  --> l : ∑ i ∈ s, g i * ∑ i_1, v i i_1 ≤ ∑ i ∈ s, g i * (2 * ∫ (y : Space), e i y ^ 2)
  simp only [mul_left_comm _ (2:ℝ),← mul_sum] at l this
  --> l : ∑ i ∈ s, g i * ∑ i_1, v i i_1 ≤ 2 * ∑ i ∈ s, g i * ∫ (y : Space), e i y ^ 2
  --> this : 0 ≤ … + ∑ x ∈ s, g x * ∑ i, v x i
  linarith
def rr (n:ℕ) : Space := !₂[Numerics.R n 0,Numerics.R n 1,Numerics.R n 2]
def Vn (x:Space) := ∑ n∈range 4, Numerics.Z n*(1/‖x-rr n‖)
abbrev Mo := molecule 20 10 nuclei
abbrev NR := nuclearRepulsion nuclei
lemma potE (x) : Mo.potential x = ∑ i, ∑ j∈Iio i, 1/‖x i-x j‖-∑ i, Vn (x i)+NR := by
  simp only [Mo,molecule,coulomb,sum_sub_distrib]; congr! 3
  --> x✝ : Fin 20;  a✝ : x✝ ∈ univ  ⊢ (List.map (fun n => n.1 / ‖x x✝ - n.2‖) nuclei).sum = Vn (x x✝)
  simp [nuclei,Vn,sum_range_succ,rr,Numerics.Z,Numerics.R]; /-> ⊢ 3 / ‖x x✝ - !₂[-2.553, 1.809, 0]‖ + (8 / ‖x x✝ - !₂[1.134, 0.86, 0]‖ + (9 / ‖x x✝ - !₂[-0.471, -1.376, 0]‖ + ‖x x✝ - !₂[2.826, 74e-3, 0]‖⁻¹)) = 3 * ‖x x✝ - !₂[-2.553, 1.809, 0]‖⁻¹ + 8 * ‖x x✝ - !₂[1.134, 0.86, 0]‖⁻¹ + 9 * ‖x x✝ - !₂[-0.471, -1.376, 0]‖⁻¹ + ‖x x✝ - !₂[2.826, 74e-3, 0]‖⁻¹ -/ ring
lemma Vtame : Tame Vn := ((HI.sum (range 4) fun n _ => (NC one_pos 0 (rr n)).mul (Numerics.Z n)).cg (fun x => by simp only [Vn,mul_sum,mul_left_comm]) rfl).i
lemma cutoff {ψ:Cf 20→ℝ} (d:ContDiff ℝ (⊤:ℕ∞) ψ) (p:Pauli 10 ψ) {M V E:ℝ} {T:Fin 20→Fin 3→ℝ} (n:HI (fun x => ψ x^2) M) (M0:0 < M)
    (t:∀ i k, HI (fun x => fderiv ℝ ψ x (Pi.single i (ev k))^2) (T i k)) (v:HI (fun x => Mo.potential x*ψ x^2) V) (l:(1/2*∑ i, ∑ k, T i k+V)/M < E) :
    ∃ f, Mo.IsState f ∧ Mo.energy f < E := by
  obtain ⟨c,cd,cs,c0,cp⟩ : ∃ c:Cf 20→ℝ, ContDiff ℝ (⊤:ℕ∞) c ∧ HasCompactSupport c ∧ c 0=1 ∧ ∀ x (g:Equiv.Perm (Fin 20)), c (x∘g)=c x := by
    let b : ContDiffBump (0:Space) := ⟨1,2,one_pos,one_lt_two⟩
    refine ⟨fun x => ∏ i, b (x i),contDiff_prod fun i _ => b.contDiff.comp (contDiff_apply ℝ _ i),.intro (isCompact_univ_pi fun _ => b.hasCompactSupport) fun x h => ?_,prod_eq_one fun _ _ => b.one_of_mem_closedBall (by simp [b]),fun x g => Equiv.prod_comp g fun i => b (x i)⟩
    --> x : Cf 20;  h : x ∉ Set.univ.pi fun x => tsupport ↑b  ⊢ ∏ i, ↑b (x i) = 0
    obtain ⟨i,h⟩ := not_forall.1 (mt Set.mem_univ_pi.2 h)
    --> i : Fin 20;  h : x i ∉ tsupport ↑b
    exact prod_eq_zero (mem_univ i) (image_eq_zero_of_notMem_tsupport h)
  have sc : Sm c := ⟨cd.of_le (by simp),cs⟩
  have K {b f:Cf 20→ℝ} {a} (h:CS b) (k:HI f a) : ∃ F:ℝ→ℝ, Continuous F ∧ F 0=b 0*a ∧ ∀ t:ℝ, HI (fun x => b (t•x)*f x) (F t) := by
    obtain ⟨C,hC⟩ := h.s.exists_bound_of_continuous h.c
    --> C : ℝ;  hC : ∀ (x : Cf 20), ‖b x‖ ≤ C
    have bc := h.c
    --> bc : Continuous b
    have i (t:ℝ) : Integrable fun x => b (t•x)*f x := k.i.bdd_mul (Continuous.aestronglyMeasurable (by fun_prop)) (.of_forall fun _ => hC _)
    exact ⟨fun t => ∫ x, b (t•x)*f x,continuous_of_dominated (fun t => (i t).1) (fun t => .of_forall fun x => norm_mul_le_of_le (hC _) le_rfl) (k.i.norm.const_mul C) (.of_forall fun x => by fun_prop),by simp [integral_const_mul,k.e],fun t => hi (i t)⟩
  have x (i k) : Integrable fun x => ψ x*fderiv ℝ ψ x (Pi.single i (ev k)) :=
    ((memLp_two_iff_integrable_sq d.continuous.aestronglyMeasurable).2 n.i).integrable_mul ((memLp_two_iff_integrable_sq (measurable_fderiv_apply_const ℝ ψ _).aestronglyMeasurable).2 (t i k).i)
  obtain ⟨N,N1,N2,N3⟩ := K sc.cs.sq n
  --> N : ℝ → ℝ;  N1 : Continuous N;  N2 : N 0 = c 0 ^ 2 * M
  --> N3 : ∀ (t : ℝ), HI (fun x => c (t • x) ^ 2 * ψ x ^ 2) (N t)
  obtain ⟨U,U1,U2,U3⟩ := K sc.cs.sq v
  --> U : ℝ → ℝ;  U1 : Continuous U;  U2 : U 0 = c 0 ^ 2 * V
  --> U3 : ∀ (t : ℝ), HI (fun x => c (t • x) ^ 2 * (Mo.potential x * ψ x ^ 2)) (U t)
  choose A A1 A2 A3 using fun i k => K sc.cs.sq (t i k)
  --> A : Fin 20 → Fin 3 → ℝ → ℝ;  A1 : ∀ (i : Fin 20) (k : Fin 3), Continuous (A i k)
  --> A2 : ∀ (i : Fin 20) (k : Fin 3), A i k 0 = c 0 ^ 2 * T i k
  --> A3 : ∀ (i : Fin 20) (k : Fin 3) (t : ℝ), HI (fun x => c (t • x) ^ 2 * (fderiv ℝ ψ x) (Pi.single i (ev k)) ^ 2) (A i k t)
  choose B B1 B2 B3 using fun i k => K (sc.cs.mul (sc.df (Pi.single i (ev k))).c) (hi (x i k))
  --> B : Fin 20 → Fin 3 → ℝ → ℝ;  B1 : ∀ (i : Fin 20) (k : Fin 3), Continuous (B i k)
  --> B2 : ∀ (i : Fin 20) (k : Fin 3), B i k 0 = (fderiv ℝ c 0) (Pi.single i (ev k)) * c 0 * ∫ (x : Cf 20), ψ x * (fderiv ℝ ψ x) (Pi.single i (ev k))
  --> B3 : ∀ (i : Fin 20) (k : Fin 3) (t : ℝ), HI (fun x => (fderiv ℝ c (t • x)) (Pi.single i (ev k)) * c (t • x) * (ψ x * (fderiv ℝ ψ x) (Pi.single i (ev k)))) (B i k t)
  choose C C1 C2 C3 using fun (i:Fin 20) k => K (sc.df (Pi.single i (ev k))).sq n
  --> C : Fin 20 → Fin 3 → ℝ → ℝ;  C1 : ∀ (i : Fin 20) (k : Fin 3), Continuous (C i k)
  --> C2 : ∀ (i : Fin 20) (k : Fin 3), C i k 0 = (fderiv ℝ c 0) (Pi.single i (ev k)) ^ 2 * M
  --> C3 : ∀ (i : Fin 20) (k : Fin 3) (t : ℝ), HI (fun x => (fderiv ℝ c (t • x)) (Pi.single i (ev k)) ^ 2 * ψ x ^ 2) (C i k t)
  simp only [c0,one_pow,one_mul] at N2 U2 A2
  --> N2 : N 0 = M;  U2 : U 0 = V;  A2 : ∀ (i : Fin 20) (k : Fin 3), A i k 0 = T i k
  rw [← N2] at M0
  --> M0 : 0 < N 0
  have ct : ContinuousAt (fun t => (1/2*∑ i, ∑ k, (A i k t+2*t*B i k t+t^2*C i k t)+U t)/N t) 0 := .div (Continuous.continuousAt (by fun_prop)) N1.continuousAt M0.ne'
  obtain ⟨s,s0,s1,s2⟩ := ((ct.eventually (gt_mem_nhds (a:=E) (by simpa [N2,U2,A2] using l))).and (N1.continuousAt.eventually (lt_mem_nhds M0))).exists_gt
  --> s : ℝ;  s0 : 0 < s
  --> s1 : (1 / 2 * ∑ i, ∑ k, (A i k s + 2 * s * B i k s + s ^ 2 * C i k s) + U s) / N s < E;  s2 : 0 < N s
  obtain ⟨q,hq⟩ : ∃ q:ℝ, q^2=(N s)⁻¹ := ⟨_,sq_sqrt (by positivity)⟩
  refine ⟨fun x => q*(c (s•x)*ψ x),⟨by fun_prop,((cs.comp_smul s0.ne').mul_right).mul_left,fun i j a b x => ?_,(((N3 s).mul (q^2)).cg (fun x => by ring) (by rw [hq]; field_simp)).e⟩,lt_of_eq_of_lt ?_ s1⟩
  --> i j : Fin 20;  a : i ≠ j;  b : ↑i < 10 ↔ ↑j < 10;  x : Fin 20 → Space
  --> ⊢ (fun x => q * (c (s • x) * ψ x)) (x ∘ ⇑(Equiv.swap i j)) = -(fun x => q * (c (s • x) * ψ x)) x
  · have : c (s•(x∘Equiv.swap i j))=c (s•x) := cp (s•x) _
    simp only [this,p i j a b]; /-> ⊢ q * (c (s • x) * -ψ x) = -(q * (c (s • x) * ψ x)) -/ ring
  --> ⊢ (Mo.energy fun x => q * (c (s • x) * ψ x)) = (1 / 2 * ∑ i, ∑ k, (A i k s + 2 * s * B i k s + s ^ 2 * C i k s) + U s) / N s
  refine (((((HI.sum univ fun i _ => HI.sum univ fun k _ => ((A3 i k s).add ((B3 i k s).mul (2*s))).add ((C3 i k s).mul (s^2))).mul (1/2)).add (U3 s)).mul (q^2)).cg (fun x => ?_) (by rw [hq]; ring)).e
  --> x : Cf 20  ⊢ (long)
  have : fderiv ℝ (fun x => q*(c (s•x)*ψ x)) x = _ := ((((sc.at (s•x)).comp x ((hasFDerivAt_id x).const_smul s)).mul (d.differentiable (by simp) x).hasFDerivAt).const_mul q).fderiv
  --> this : fderiv ℝ (fun x => q * (c (s • x) * ψ x)) x = q • ((c ∘ HSMul.hSMul s) x • fderiv ℝ ψ x + ψ x • fderiv ℝ c (s • x) ∘SL (s • ContinuousLinearMap.id ℝ (Cf 20)))
  --> ⊢ (long)
  rw [kinetic,this,mul_add]; congr 1
  · simp only [mul_sum]; congr! 2; simp [Mo,molecule,ev]; /-> x✝¹ : Fin 20;  a✝¹ : x✝¹ ∈ univ;  x✝ : Fin 3;  a✝ : x✝ ∈ univ  ⊢ (long) -/ ring
  --> ⊢ Mo.potential x * (fun x => q * (c (s • x) * ψ x)) x ^ 2 = q ^ 2 * (c (s • x) ^ 2 * (Mo.potential x * ψ x ^ 2))
  · ring
end P
end
end
section
open MeasureTheory Finset Real Filter Topology
set_option maxHeartbeats 1000000
noncomputable section
namespace P
section
variable {n:ℕ} (sp:Fin n→ℕ)
open Equiv
def GS : Finset (Perm (Fin n)) := univ.filter fun g => ∀ k, sp (g k)=sp k
lemma mGS {sp:Fin n→ℕ} {g} : g∈GS sp ↔ ∀ k, sp (g k)=sp k := by simp [GS]
def sg (g:Perm (Fin n)) : ℝ := (Perm.sign g:ℤ)
lemma sg2 (g:Perm (Fin n)) : sg g*sg g=1 := by rcases Int.units_eq_one_or (Perm.sign g) with h|h <;> simp [sg,h]
lemma sgs (g:Perm (Fin n)) {i j} (h:i≠j) : sg (g*swap i j) = -sg g := by simp [sg,h]
lemma GSs {sp:Fin n→ℕ} {g} (h:g∈GS sp) (i j) : g*swap i j∈GS sp ↔ sp i=sp j := by
  simp only [mGS,Perm.mul_apply,mGS.1 h]
  exact ⟨fun h => by simpa using h j,fun h k => by grind⟩
lemma agree {g h:Perm (Fin n)} {i j} (e:∀ k, k≠j → k≠i → g k=h k) : h=g ∨ h=g*swap i j := …  -- left out, as it's proved elsewhere
variable (φ:Fin n→Space→ℝ)
def sla (x:Cf n) := ∑ g∈GS sp, sg g*∏ k, φ (g k) (x k)
def sla1 (χ:Fin n→Space→ℝ) (i) (x:Cf n) := ∑ g∈GS sp, sg g*(χ (g i) (x i)*∏ k∈univ.erase i, φ (g k) (x k))
lemma slae (i x) : sla1 sp φ φ i x = sla sp φ x := by simp only [sla,sla1,pr1 _ i]
def ON := ∀ a b, sp a=sp b → HI (fun x => φ a x*φ b x) (if a=b then 1 else 0)
lemma slaP {i j} (h:i≠j) (e:sp i=sp j) (x) : sla sp φ (x∘swap i j) = -sla sp φ x := by
  simp only [sla,← sum_neg_distrib]
  --> ⊢ ∑ g ∈ GS sp, sg g * ∏ k, φ (g k) ((x ∘ ⇑(swap i j)) k) = ∑ x_1 ∈ GS sp, -(sg x_1 * ∏ k, φ (x_1 k) (x k))
  refine sum_nbij' (·*swap i j) (·*swap i j) (fun g k => (GSs k i j).2 e) (fun g k => (GSs k i j).2 e) (by simp) (by simp) fun g _ => ?_
  --> g : Perm (Fin n);  x✝ : g ∈ GS sp
  --> ⊢ sg g * ∏ k, φ (g k) ((x ∘ ⇑(swap i j)) k) = -(sg (g * swap i j) * ∏ k, φ ((g * swap i j) k) (x k))
  rw [sgs g h,← Equiv.prod_comp (swap i j)]; /-> ⊢ sg g * ∏ i_1, φ (g ((swap i j) i_1)) ((x ∘ ⇑(swap i j)) ((swap i j) i_1)) = -(-sg g * ∏ k, φ ((g * swap i j) k) (x k)) -/ simp
lemma slaD (d:∀ a, Differentiable ℝ (φ a)) (x i v) : fderiv ℝ (sla sp φ) x (Pi.single i v) = sla1 sp φ (fun a y => fderiv ℝ (φ a) y v) i x := by
  have : fderiv ℝ (sla sp φ) x = _ := (HasFDerivAt.fun_sum (u:=GS sp) fun g _ => (HasFDerivAt.finsetProd (u:=univ) fun k _ => (d (g k) (x k)).hasFDerivAt.comp x (hasFDerivAt_apply k x)).const_mul (sg g)).fderiv
  --> this : fderiv ℝ (sla sp φ) x = ∑ i ∈ GS sp, sg i • ∑ i_1, (∏ j ∈ univ.erase i_1, φ (i j) (x j)) • fderiv ℝ (φ (i i_1)) (x i_1) ∘SL ContinuousLinearMap.proj i_1
  rw [this]; /-> ⊢ (∑ i ∈ GS sp, sg i • ∑ i_1, (∏ j ∈ univ.erase i_1, φ (i j) (x j)) • fderiv ℝ (φ (i i_1)) (x i_1) ∘SL ContinuousLinearMap.proj i_1) (Pi.single i v) = … -/ simp [sla1,Pi.single_apply,apply_ite,mul_comm]
variable {sp φ}
lemma sc1 (o:ON sp φ) {χ:Fin n→Space→ℝ} {w:Space→ℝ} {A:Fin n→Fin n→ℝ} (H:∀ a b, HI (fun x => χ a x*χ b x*w x) (A a b)) (i) :
    HI (fun x => w (x i)*sla1 sp φ χ i x^2) (∑ g∈GS sp, A (g i) (g i)) := by
  refine (HI.sum (GS sp) fun g hg => HI.sum (GS sp) fun h hh => (HI.one i (fun k => o (g k) (h k) (by rw [mGS.1 hg,mGS.1 hh])) (H (g i) (h i))).mul (sg g*sg h)).cg (fun x => ?_) (sum_congr rfl fun g hg => ?_)
  --> x : Cf n
  --> ⊢ w (x i) * sla1 sp φ χ i x ^ 2 = ∑ i_1 ∈ GS sp, ∑ i_2 ∈ GS sp, sg i_1 * sg i_2 * (χ (i_1 i) (x i) * χ (i_2 i) (x i) * w (x i) * ∏ k ∈ univ.erase i, φ (i_1 k) (x k) * φ (i_2 k) (x k))
  · rw [sq,sla1,sum_mul_sum]; simp only [mul_sum,prod_mul_distrib]; congr! 2; /-> x✝¹ : Perm (Fin n);  a✝¹ : x✝¹ ∈ GS sp;  x✝ : Perm (Fin n);  a✝ : x✝ ∈ GS sp  ⊢ w (x i) * (sg x✝¹ * (χ (x✝¹ i) (x i) * ∏ k ∈ univ.erase i, φ (x✝¹ k) (x k)) * (sg x✝ * (χ (x✝ i) (x i) * ∏ k ∈ univ.erase i, φ (x✝ k) (x k)))) = sg x✝¹ * sg x✝ * (χ (x✝¹ i) (x i) * χ (x✝ i) (x i) * w (x i) * ((∏ x_1 ∈ univ.erase i, φ (x✝¹ x_1) (x x_1)) * ∏ x_1 ∈ univ.erase i, φ (x✝ x_1) (x x_1))) -/ ring
  --> g : Perm (Fin n);  hg : g ∈ GS sp
  --> ⊢ A (g i) (g i) = ∑ i_1 ∈ GS sp, sg g * sg i_1 * (A (g i) (i_1 i) * ∏ k ∈ univ.erase i, if g k = i_1 k then 1 else 0)
  rw [sum_eq_single_of_mem g hg]
  --> ⊢ A (g i) (g i) = sg g * sg g * (A (g i) (g i) * ∏ k ∈ univ.erase i, if g k = g k then 1 else 0)
  · simp [sg2]
  --> ⊢ ∀ b ∈ GS sp, b ≠ g → sg g * sg b * (A (g i) (b i) * ∏ k ∈ univ.erase i, if g k = b k then 1 else 0) = 0
  intro h _ ne
  --> h : Perm (Fin n);  a✝ : h ∈ GS sp;  ne : h ≠ g
  --> ⊢ sg g * sg h * (A (g i) (h i) * ∏ k ∈ univ.erase i, if g k = h k then 1 else 0) = 0
  rw [prod_boole,if_neg]; /-> ⊢ sg g * sg h * (A (g i) (h i) * 0) = 0 -/ simp
  --> ⊢ ¬∀ i_1 ∈ univ.erase i, g i_1 = h i_1
  intro e; /-> e : ∀ i_1 ∈ univ.erase i, g i_1 = h i_1  ⊢ False -/ rcases agree (i:=i) (j:=i) (fun k a _ => e k (by simpa)) with r|r <;> exact ne (by rw [r] <;> (ext1; /-> r : h = g * swap i i  ⊢ (g * swap i i) x✝ = g x✝ -/ simp))
lemma sG (f:Fin n→ℝ) : ∑ i, ∑ g∈GS sp, f (g i) = (GS sp).card*∑ a, f a := by rw [sum_comm]; /-> ⊢ ∑ y ∈ GS sp, ∑ x, f (y x) = ↑(#(GS sp)) * ∑ a, f a -/ simp [Equiv.sum_comp]
lemma sc2 {sp:Fin (n+2)→ℕ} {φ} (o:ON sp φ) {B:Fin (n+2)→Fin (n+2)→Fin (n+2)→Fin (n+2)→ℝ} (H:∀ a b c d, HI (fun p:Space×Space => φ a p.1*φ b p.1*(φ c p.2*φ d p.2)*(1/‖p.1-p.2‖)) (B a b c d)) (i j) :
    HI (fun x => 1/‖x i-x j‖*sla sp φ x^2) (∑ g∈GS sp, (B (g i) (g i) (g j) (g j)-if sp (g i)=sp (g j) then B (g i) (g j) (g j) (g i) else 0)) := by
  by_cases ij : j=i
  --> ij : j = i
  · subst ij; /-> ⊢ HI (fun x => 1 / ‖x j - x j‖ * sla sp φ x ^ 2) (∑ g ∈ GS sp, (B (g j) (g j) (g j) (g j) - if sp (g j) = sp (g j) then B (g j) (g j) (g j) (g j) else 0)) -/ constructor <;> simp
  --> ij : ¬j = i
  refine (HI.sum (GS sp) fun g hg => HI.sum (GS sp) fun h hh => (HI.two ij (fun k => o (g k) (h k) (by rw [mGS.1 hg,mGS.1 hh])) (H (g i) (h i) (g j) (h j))).mul (sg g*sg h)).cg (fun x => ?_) (sum_congr rfl fun g hg => ?_)
  --> x : Cf (n + 2)
  --> ⊢ 1 / ‖x i - x j‖ * sla sp φ x ^ 2 = ∑ i_1 ∈ GS sp, ∑ i_2 ∈ GS sp, sg i_1 * sg i_2 * (φ (i_1 i) (x i, x j).1 * φ (i_2 i) (x i, x j).1 * (φ (i_1 j) (x i, x j).2 * φ (i_2 j) (x i, x j).2) * (1 / ‖(x i, x j).1 - (x i, x j).2‖) * ∏ k ∈ (univ.erase i).erase j, φ (i_1 k) (x k) * φ (i_2 k) (x k))
  · rw [sq,sla,sum_mul_sum]; simp only [mul_sum,prod_mul_distrib,pr2 _ ij]; congr! 2; /-> x✝¹ : Perm (Fin (n + 2));  a✝¹ : x✝¹ ∈ GS sp;  x✝ : Perm (Fin (n + 2));  a✝ : x✝ ∈ GS sp  ⊢ (long) -/ ring
  --> g : Perm (Fin (n + 2));  hg : g ∈ GS sp
  --> ⊢ … = ∑ i_1 ∈ GS sp, sg g * sg i_1 * (B (g i) (i_1 i) (g j) (i_1 j) * ∏ k ∈ (univ.erase i).erase j, if g k = i_1 k then 1 else 0)
  trans ∑ h∈GS sp, ((if h=g then B (g i) (g i) (g j) (g j) else 0)-if h=g*swap i j then B (g i) (g j) (g j) (g i) else 0)
  --> ⊢ … = ∑ h ∈ GS sp, ((if h = g then B (g i) (g i) (g j) (g j) else 0) - if h = g * swap i j then B (g i) (g j) (g j) (g i) else 0)
  · simp [hg,GSs hg,mGS.1 hg]
  --> ⊢ ∑ h ∈ GS sp, ((if h = g then B (g i) (g i) (g j) (g j) else 0) - if h = g * swap i j then B (g i) (g j) (g j) (g i) else 0) = …
  refine sum_congr rfl fun h _ => ?_
  --> h : Perm (Fin (n + 2));  x✝ : h ∈ GS sp
  --> ⊢ … = sg g * sg h * (B (g i) (h i) (g j) (h j) * ∏ k ∈ (univ.erase i).erase j, if g k = h k then 1 else 0)
  by_cases a : h=g
  --> a : h = g
  · subst a; /-> hg : h ∈ GS sp  ⊢ ((if h = h then B (h i) (h i) (h j) (h j) else 0) - if h = h * swap i j then B (h i) (h j) (h j) (h i) else 0) = sg h * sg h * (B (h i) (h i) (h j) (h j) * ∏ k ∈ (univ.erase i).erase j, if h k = h k then 1 else 0) -/ simp [sg2,Ne.symm ij]
  --> a : ¬h = g
  by_cases b : h=g*swap i j
  --> b : h = g * swap i j
  · rw [if_neg a,prod_eq_one fun k hk => by simp at hk; simp [b,swap_apply_of_ne_of_ne hk.2 hk.1]]; /-> ⊢ (0 - …) = sg g * sg h * (B (g i) (h i) (g j) (h j) * 1) -/ simp [b,sgs g (Ne.symm ij),sg2]
  --> b : ¬h = g * swap i j
  rw [if_neg a,if_neg b,prod_boole,if_neg]; /-> ⊢ 0 - 0 = sg g * sg h * (B (g i) (h i) (g j) (h j) * 0) -/ simp
  --> ⊢ ¬∀ i_1 ∈ (univ.erase i).erase j, g i_1 = h i_1
  exact fun e => (agree fun k a b => e k (by simp [a,b])).elim a b
end
lemma slater {φ:ℕ→Space→ℝ} (d:∀ a, ContDiff ℝ (⊤:ℕ∞) (φ a)) (o:∀ a < 10, ∀ b < 10, HI (fun x => φ a x*φ b x) (if a=b then 1 else 0))
    {T:Fin 3→ℕ→ℕ→ℝ} {A:ℕ→ℕ→ℝ} {B:ℕ→ℕ→ℕ→ℕ→ℝ} (hT:∀ k a b, HI (fun x => fderiv ℝ (φ a) x (ev k)*fderiv ℝ (φ b) x (ev k)*1) (T k a b))
    (hA:∀ a b, HI (fun x => φ a x*φ b x*Vn x) (A a b)) (hB:∀ a b c d, HI (fun p:Space×Space => φ a p.1*φ b p.1*(φ c p.2*φ d p.2)*(1/‖p.1-p.2‖)) (B a b c d)) {E}
    (l:∑ k, ∑ a∈range 10, T k a a-2*∑ a∈range 10, A a a+∑ a∈range 10, ∑ b∈range 10, (2*B a a b b-B a b b a)+NR < E) : ∃ f, Mo.IsState f ∧ Mo.energy f < E := by
  let sp (i:Fin 20) := i.val/10
  let f (i:Fin 20) := φ (i.val%10)
  have O : ON sp f := fun a b (h:a.val/10=b.val/10) => (o (a%10) (by omega) (b%10) (by omega)).cg (fun _ => rfl) (if_congr (by omega) rfl rfl)
  have n := sc1 O (χ:=f) (w:=fun _ => 1) (fun a b => (o (a%10) (by omega) (b%10) (by omega)).cg (fun _ => mul_one _) rfl) 0
  --> n : HI (fun x => 1 * sla1 sp f f 0 x ^ 2) (∑ g ∈ GS sp, if ↑(g 0) % 10 = ↑(g 0) % 10 then 1 else 0)
  simp only [slae,one_mul,if_true,sum_const,nsmul_eq_mul,mul_one] at n
  --> n : HI (fun x => sla sp f x ^ 2) ↑(#(GS sp))
  have c : (0:ℝ) < (GS sp).card := Nat.cast_pos.2 (card_pos.2 ⟨1,mGS.2 fun _ => rfl⟩)
  have t (i k) := sc1 O (χ:=fun a y => fderiv ℝ (f a) y (ev k)) (fun a b => hT k (a%10) (b%10)) i
  --> t : ∀ (i : Fin 20) (k : Fin 3), HI (fun x => 1 * sla1 sp f (fun a y => (fderiv ℝ (f a) y) (ev k)) i x ^ 2) (∑ g ∈ GS sp, T k (↑(g i) % 10) (↑(g i) % 10))
  simp only [one_mul,← slaD sp f fun a => (d _).differentiable (by simp)] at t
  --> t : ∀ (i : Fin 20) (k : Fin 3), HI (fun x => (fderiv ℝ (sla sp f) x) (Pi.single i (ev k)) ^ 2) …
  have a := HI.sum univ fun i _ => sc1 O (χ:=f) (fun a b => hA (a%10) (b%10)) i
  --> a : HI (fun x => ∑ i, Vn (x i) * sla1 sp f f i x ^ 2) (∑ i, ∑ g ∈ GS sp, A (↑(g i) % 10) (↑(g i) % 10))
  rw [sG fun a:Fin 20 => A (a%10) (a%10)] at a
  --> a : HI (fun x => ∑ i, Vn (x i) * sla1 sp f f i x ^ 2) (↑(#(GS sp)) * ∑ a, A (↑a % 10) (↑a % 10))
  let X (a b:Fin 20) := B (a%10) (a%10) (b%10) (b%10)-if sp a=sp b then B (a%10) (b%10) (b%10) (a%10) else 0
  have b : HI _ (∑ i, ∑ j, ∑ g∈GS sp, X (g i) (g j)) := HI.sum univ fun i _ => HI.sum univ fun j _ => sc2 (n:=18) O (fun a b c d => hB (a%10) (b%10) (c%10) (d%10)) i j
  --> b : HI (fun x => ∑ i, ∑ i_1, 1 / ‖x i - x i_1‖ * sla sp f x ^ 2) (∑ i, ∑ j, ∑ g ∈ GS sp, X (g i) (g j))
  simp only [sum_comm (t:=GS sp),fun (g:Equiv.Perm (Fin 20)) a => Equiv.sum_comp g (X a),fun g:Equiv.Perm (Fin 20) => Equiv.sum_comp g (fun a => ∑ b, X a b),sum_const,nsmul_eq_mul] at b
  --> b : HI (fun x => ∑ i, ∑ i_1, 1 / ‖x i - x i_1‖ * sla sp f x ^ 2) (↑(#(GS sp)) * ∑ i, ∑ b, X i b)
  refine cutoff (ψ:=sla sp f) (ContDiff.sum fun g _ => contDiff_const.mul (contDiff_prod fun k _ => (d _).comp (contDiff_apply ℝ _ k))) (fun i j h k => slaP sp f h (by simp only [sp]; omega)) n c t ((((b.mul (1/2)).sub a).add (n.mul NR)).cg (fun x => ?_) rfl) (lt_of_eq_of_lt ?_ l)
  --> x : Cf (18 + 2)
  --> ⊢ Mo.potential x * sla sp f x ^ 2 = 1 / 2 * ∑ i, ∑ i_1, 1 / ‖x i - x i_1‖ * sla sp f x ^ 2 - ∑ i, Vn (x i) * sla1 sp f f i x ^ 2 + NR * sla sp f x ^ 2
  · simp only [slae,← sum_mul,potE]; rw [tri (fun i j => 1/‖x i-x j‖) (fun _ _ => by rw [norm_sub_rev])]; simp only [sub_self,norm_zero,div_zero,sum_const_zero]; /-> ⊢ (∑ i, ∑ j < i, 1 / ‖x i - x j‖ - ∑ i, Vn (x i) + NR) * sla sp f x ^ 2 = 1 / 2 * ((2 * ∑ i, ∑ j < i, 1 / ‖x i - x j‖ + 0) * sla sp f x ^ 2) - (∑ i, Vn (x i)) * sla sp f x ^ 2 + NR * sla sp f x ^ 2 -/ ring
  --> ⊢ (1 / 2 * ∑ i, ∑ k, ∑ g ∈ GS sp, T k (↑(g i) % 10) (↑(g i) % 10) + (1 / 2 * (↑(#(GS sp)) * ∑ i, ∑ b, X i b) - ↑(#(GS sp)) * ∑ a, A (↑a % 10) (↑a % 10) + NR * ↑(#(GS sp)))) / ↑(#(GS sp)) = ∑ k, ∑ a ∈ range 10, T k a a - 2 * ∑ a ∈ range 10, A a a + ∑ a ∈ range 10, ∑ b ∈ range 10, (2 * B a a b b - B a b b a) + NR
  have s (h:ℕ→ℕ→ℝ) : ∑ a:Fin 20, h (a%10) (a/10) = ∑ a∈range 10, h a 0+∑ a∈range 10, h a 1 := by
    rw [← sum_range fun a => h (a%10) (a/10)]; /-> ⊢ ∑ i ∈ range 20, h (i % 10) (i / 10) = ∑ a ∈ range 10, h a 0 + ∑ a ∈ range 10, h a 1 -/ simp [sum_range_succ,add_assoc]
  have x : ∑ a, ∑ b, X a b = 2*∑ a∈range 10, ∑ b∈range 10, (2*B a a b b-B a b b a) := by
    refine (s fun a p => ∑ b:Fin 20, (B a a (b%10) (b%10)-if p=b.val/10 then B a (b%10) (b%10) a else 0)).trans ?_
    --> ⊢ ∑ a ∈ range 10, ∑ b, (B a a (↑b % 10) (↑b % 10) - if 0 = ↑b / 10 then B a (↑b % 10) (↑b % 10) a else 0) + ∑ a ∈ range 10, ∑ b, (B a a (↑b % 10) (↑b % 10) - if 1 = ↑b / 10 then B a (↑b % 10) (↑b % 10) a else 0) = …
    rw [← sum_add_distrib,mul_sum]; congr! 1 with a
    --> a : ℕ;  a✝ : a ∈ range 10
    --> ⊢ ∑ b, (B a a (↑b % 10) (↑b % 10) - if 0 = ↑b / 10 then B a (↑b % 10) (↑b % 10) a else 0) + ∑ b, (B a a (↑b % 10) (↑b % 10) - if 1 = ↑b / 10 then B a (↑b % 10) (↑b % 10) a else 0) = 2 * ∑ b ∈ range 10, (2 * B a a b b - B a b b a)
    rw [s fun b q => B a a b b-if 0=q then B a b b a else 0,s fun b q => B a a b b-if 1=q then B a b b a else 0]
    --> ⊢ ∑ a_1 ∈ range 10, (B a a a_1 a_1 - if 0 = 0 then B a a_1 a_1 a else 0) + ∑ a_1 ∈ range 10, (B a a a_1 a_1 - if 0 = 1 then B a a_1 a_1 a else 0) + (∑ a_1 ∈ range 10, (B a a a_1 a_1 - if 1 = 0 then B a a_1 a_1 a else 0) + ∑ a_1 ∈ range 10, (B a a a_1 a_1 - if 1 = 1 then B a a_1 a_1 a else 0)) = …
    simp [← mul_sum]; /-> ⊢ ∑ x ∈ range 10, B a a x x - ∑ x ∈ range 10, B a x x a + ∑ x ∈ range 10, B a a x x + (∑ x ∈ range 10, B a a x x + (∑ x ∈ range 10, B a a x x - ∑ x ∈ range 10, B a x x a)) = 2 * (2 * ∑ x ∈ range 10, B a a x x - ∑ x ∈ range 10, B a x x a) -/ ring
  rw [sum_comm,x,s fun a _ => A a a]
  --> ⊢ (1 / 2 * ∑ y, ∑ x, ∑ g ∈ GS sp, T y (↑(g x) % 10) (↑(g x) % 10) + (1 / 2 * (↑(#(GS sp)) * (2 * …)) - ↑(#(GS sp)) * (∑ a ∈ range 10, A a a + ∑ a ∈ range 10, A a a) + NR * ↑(#(GS sp)))) / ↑(#(GS sp)) = ∑ k, ∑ a ∈ range 10, T k a a - 2 * ∑ a ∈ range 10, A a a + ∑ a ∈ range 10, ∑ b ∈ range 10, (2 * B a a b b - B a b b a) + NR
  simp only [fun k => sG (sp:=sp) fun a => T k (a%10) (a%10),fun k => s fun a _ => T k a a,← mul_sum,sum_add_distrib]
  --> ⊢ (1 / 2 * (↑(#(GS sp)) * (∑ x, ∑ a ∈ range 10, T x a a + ∑ x, ∑ a ∈ range 10, T x a a)) + …) / ↑(#(GS sp)) = ∑ x, ∑ a ∈ range 10, T x a a - 2 * ∑ a ∈ range 10, A a a + … + NR
  generalize ((GS sp).card:ℝ) = m at c ⊢
  --> m : ℝ;  c : 0 < m  ⊢ (1 / 2 * (m * …) + (1 / 2 * (m * …) - m * … + NR * m)) / m = …
  field_simp; /-> ⊢ (∑ x, ∑ a ∈ range 10, T x a a) * (1 + 1) + 2 * (∑ x ∈ range 10, ∑ x_1 ∈ range 10, (2 * B x x x_1 x_1 - B x x_1 x_1 x) - (1 + 1) * ∑ a ∈ range 10, A a a + NR) = 2 * (… + ∑ x ∈ range 10, ∑ x_1 ∈ range 10, (2 * B x x x_1 x_1 - B x x_1 x_1 x) + NR) -/ ring
open Numerics hiding sq
def gv (i:ℕ) : Space := !₂[gA i 0,gA i 1,gA i 2]
def gg (i) := N (gb i) (gv i)
def pv (i j) := ctr (gb i) (gb j) (gv i) (gv j)
def bil (M:ℕ→ℕ→ℝ) (a b:ℕ→ℝ) := ∑ u∈range (ng), ∑ v∈range (ng), a u*b v*M u v
lemma gts (i j) : gt i j=gt j i := by simp [gt,sum_range_succ]; /-> ⊢ (gA i 0 - gA j 0) ^ 2 + (gA i 1 - gA j 1) ^ 2 + (gA i 2 - gA j 2) ^ 2 = (gA j 0 - gA i 0) ^ 2 + (gA j 1 - gA i 1) ^ 2 + (gA j 2 - gA i 2) ^ 2 -/ ring
lemma Ss (i j) : S i j=S j i := by rw [S,S,gts,add_comm]
lemma bils (a b) : bil S a b=bil S b a := by rw [bil,bil,sum_comm]; congr! 2; rw [Ss]; /-> x✝¹ : ℕ;  a✝¹ : x✝¹ ∈ range ng;  x✝ : ℕ;  a✝ : x✝ ∈ range ng  ⊢ a x✝ * b x✝¹ * S x✝¹ x✝ = b x✝¹ * a x✝ * S x✝¹ x✝ -/ ring
lemma Cor (h:∀ a < 10, 0 < cn a) : ∀ a < 10, ∀ b < a, bil S (C a) (C b)=0 := by
  intro a; induction a using Nat.strong_induction_on with | _ a ih => ?_
  --> a : ℕ;  ih : ∀ m < a, m < 10 → ∀ b < m, bil S (C m) (C b) = 0
  --> ⊢ a < 10 → ∀ b < a, bil S (C a) (C b) = 0
  intro ha b hb
  --> ha : a < 10;  b : ℕ;  hb : b < a
  have e (i) : C a i = gC a i-∑ c∈range (a), bil S (gC a) (C c)/cn c*C c i := by
    rw [C]; congr 1; refine sum_congr rfl fun c _ => ?_
    --> c : ℕ;  x✝ : c ∈ range a
    --> ⊢ ((∑ v ∈ range ng, (∑ u ∈ range ng, gC a u * S u v) * C c v) / ∑ u ∈ range ng, ∑ v ∈ range ng, C c u * C c v * S u v) * C c i = bil S (gC a) (C c) / cn c * C c i
    refine congrArg (fun t => t/cn c*C c i) ?_
    --> ⊢ ∑ v ∈ range ng, (∑ u ∈ range ng, gC a u * S u v) * C c v = bil S (gC a) (C c)
    rw [bil,sum_comm]; simp only [sum_mul]; congr! 2; /-> a✝¹ : x✝¹ ∈ range ng;  a✝ : x✝ ∈ range ng  ⊢ gC a x✝ * S x✝ x✝¹ * C c x✝¹ = gC a x✝ * C c x✝¹ * S x✝ x✝¹ -/ ring
  have l (t:ℕ→ℝ) : bil S (fun i => gC a i-∑ c∈range (a), t c*C c i) (C b) = bil S (gC a) (C b)-∑ c∈range (a), t c*bil S (C c) (C b) := by
    simp only [bil,sub_mul,sum_sub_distrib,sum_mul,mul_sum,sum_comm (s:=range a) (t:=range ng),mul_assoc]
  rw [funext e,l,sum_eq_single_of_mem b (by simpa)]
  --> ⊢ bil S (gC a) (C b) - bil S (gC a) (C b) / cn b * bil S (C b) (C b) = 0
  · exact sub_eq_zero.2 (div_mul_cancel₀ _ (h b (by omega)).ne').symm
  --> ⊢ ∀ b_1 ∈ range a, b_1 ≠ b → bil S (gC a) (C b_1) / cn b_1 * bil S (C b_1) (C b) = 0
  intro c hc ne; simp at hc
  --> c : ℕ;  ne : c ≠ b;  hc : c < a  ⊢ bil S (gC a) (C c) / cn c * bil S (C c) (C b) = 0
  rcases lt_or_gt_of_ne ne with k|k
  --> k : c < b
  · rw [bils (C c),ih b hb (by omega) c k,mul_zero]
  --> k : b < c
  · rw [ih c hc (by omega) b k,mul_zero]
lemma HI.bil {α} [MeasureSpace α] {f:ℕ→α→ℝ} {w:α→ℝ} {M} (h:∀ i < ng, ∀ j < ng, HI (fun x => f i x*f j x*w x) (M i j)) (a b) :
    HI (fun x => (∑ i∈range (ng), a i*f i x)*(∑ i∈range (ng), b i*f i x)*w x) (bil M a b) :=
  (HI.sum (range ng) fun i hi => HI.sum (range ng) fun j hj => (h i (mem_range.1 hi) j (mem_range.1 hj)).mul (a i*b j)).cg (fun x => by rw [sum_mul_sum]; simp only [sum_mul]; congr! 2; ring) rfl
lemma tws (f:ℕ→ℕ→ℝ) (h:∀ i j, f i j=f j i) (n) : ∑ i∈range (n), ∑ j∈range (n), f i j = 2*∑ i∈range (n), ∑ j∈range (i+1), tw i j*f i j := by
  induction n with
  --> ⊢ ∑ i ∈ range 0, ∑ j ∈ range 0, f i j = 2 * ∑ i ∈ range 0, ∑ j ∈ range (i + 1), tw i j * f i j
  | zero => simp
  | succ n ih =>
    --> ih : ∑ i ∈ range n, ∑ j ∈ range n, f i j = 2 * ∑ i ∈ range n, ∑ j ∈ range (i + 1), tw i j * f i j
    --> ⊢ ∑ i ∈ range (n + 1), ∑ j ∈ range (n + 1), f i j = 2 * ∑ i ∈ range (n + 1), ∑ j ∈ range (i + 1), tw i j * f i j
    have : ∑ j∈range (n), tw n j*f n j = ∑ j∈range (n), f n j := sum_congr rfl fun j h => by simp [tw,mem_range.1 h]
    simp only [sum_range_succ _ n,sum_add_distrib,ih,this,h _ n]; simp [tw]; /-> ⊢ (2 * ∑ x ∈ range n, ∑ j ∈ range (x + 1), if j < x then f x j else 0.5 * f x j) + ∑ x ∈ range n, f n x + (∑ x ∈ range n, f n x + f n n) = 2 * ((∑ x ∈ range n, ∑ j ∈ range (x + 1), if j < x then f x j else 0.5 * f x j) + (∑ x ∈ range n, f n x + 0.5 * f n n)) -/ ring
lemma Nder (b A x k) : fderiv ℝ (N b A) x (ev k) = -2/b*(x k-A k)*N b A x := by
  have : fderiv ℝ (N b A) x = _ := ((((hasFDerivAt_id x).sub_const A).norm_sq.neg.mul_const b⁻¹).exp.mul_const (√(π*b)^3)⁻¹).fderiv
  rw [this]; simp [ev,N,G,EuclideanSpace.inner_single_right,div_eq_mul_inv]; ring
lemma upper (h:∀ i < ng, 0 < gb i) (hc:∀ a < 10, 0 < cn a) {E} (l:EU+NR < E) : ∃ f, Mo.IsState f ∧ Mo.energy f < E := by
  have m (i) (hi:i < ng) (j) (hj:j < ng) (x) : gg i x*gg j x = S i j*N (pb i j) (pv i j) x := by
    rw [gg,gg,Nmul (h i hi) (h j hj)]; congr 1; /-> ⊢ N (gb i + gb j) (gv j) (gv i) = S i j -/ simp [N,S,gt,nsq,Fin.sum_univ_three,sum_range_succ,gv]
  have p (i) (hi:i < ng) (j) (hj:j < ng) : 0 < pb i j := by have := h i hi; have := h j hj; unfold pb; /-> this✝ : 0 < gb i;  this : 0 < gb j  ⊢ 0 < gb i * gb j / (gb i + gb j) -/ positivity
  have pe (i j) : pv i j = !₂[pc i j 0,pc i j 1,pc i j 2] := by ext k; /-> k : Fin 3  ⊢ (pv i j).ofLp k = !₂[pc i j 0, pc i j 1, pc i j 2].ofLp k -/ fin_cases k <;> simp [pv,ctr,pc,gv] <;> ring
  let c (a i) := C a i/√(cn a)
  let φ (a x) := ∑ i∈range (ng), c a i*gg i x
  let T (k i j) := S i j*4/gb i/gb j*(pb i j/2+(pv i j k-gv i k)*(pv i j k-gv j k))
  have dφ (a x v) : fderiv ℝ (φ a) x v = ∑ i∈range (ng), c a i*fderiv ℝ (gg i) x v := by
    have : fderiv ℝ (φ a) x = _ := (HasFDerivAt.fun_sum fun i _ => ((Nsm (gb i) (gv i) (n:=1)).differentiable (by simp) x).hasFDerivAt.const_mul (c a i)).fderiv
    --> this : fderiv ℝ (φ a) x = ∑ i ∈ range ng, c a i • fderiv ℝ (N (gb i) (gv i)) x
    simp [this,gg]
  refine slater (φ:=φ) (T:=fun k a b => bil (T k) (c a) (c b)) (A:=fun a b => bil (fun i j => ∑ n∈range (4), Z n*att n i j) (c a) (c b)) (B:=fun a b e f => bil (fun i j => bil (eri i j) (c e) (c f)) (c a) (c b)) (fun a => by unfold φ gg; fun_prop) (fun a ha b hb => ?_) (fun k a b => ?_) (fun a b => ?_) (fun a b e f => ?_) (lt_of_eq_of_lt ?_ l)
  --> a : ℕ;  ha : a < 10;  b : ℕ;  hb : b < 10  ⊢ HI (fun x => φ a x * φ b x) (if a = b then 1 else 0)
  · refine (HI.bil (f:=gg) (w:=fun _ => 1) (M:=S) (fun i hi j hj => ((NI (p i hi j hj) (pv i j)).mul (S i j)).cg (fun x => by rw [m i hi j hj,mul_one]) (by simp)) (c a) (c b)).cg (fun _ => (mul_one _).symm) ?_
    --> ⊢ (if a = b then 1 else 0) = bil S (c a) (c b)
    have : bil S (c a) (c b) = bil S (C a) (C b)/(√(cn a)*√(cn b)) := by simp only [bil,sum_div,c]; congr! 2; /-> a✝¹ : x✝¹ ∈ range ng;  a✝ : x✝ ∈ range ng  ⊢ C a x✝¹ / √(cn a) * (C b x✝ / √(cn b)) * S x✝¹ x✝ = C a x✝¹ * C b x✝ * S x✝¹ x✝ / (√(cn a) * √(cn b)) -/ ring
    rw [this]; rcases lt_trichotomy a b with k|rfl|k
    --> k : a < b  ⊢ (if a = b then 1 else 0) = bil S (C a) (C b) / (√(cn a) * √(cn b))
    · rw [bils,Cor hc b hb a k]; /-> ⊢ (if a = b then 1 else 0) = 0 / (√(cn a) * √(cn b)) -/ simp [k.ne]
    --> hb : a < 10;  this : bil S (c a) (c a) = bil S (C a) (C a) / (√(cn a) * √(cn a))
    --> ⊢ (if a = a then 1 else 0) = bil S (C a) (C a) / (√(cn a) * √(cn a))
    · rw [if_pos rfl,mul_self_sqrt (hc a ha).le]; /-> ⊢ 1 = bil S (C a) (C a) / cn a -/ exact (div_self (hc a ha).ne').symm
    --> k : b < a  ⊢ (if a = b then 1 else 0) = bil S (C a) (C b) / (√(cn a) * √(cn b))
    · rw [Cor hc a ha b k]; simp [k.ne']
  --> k : Fin 3;  a b : ℕ
  --> ⊢ HI (fun x => (fderiv ℝ (φ a) x) (ev k) * (fderiv ℝ (φ b) x) (ev k) * 1) (bil (T k) (c a) (c b))
  · simp only [dφ]
    --> ⊢ HI (fun x => ((∑ i ∈ range ng, c a i * (fderiv ℝ (gg i) x) (ev k)) * ∑ i ∈ range ng, c b i * (fderiv ℝ (gg i) x) (ev k)) * 1) (bil (T k) (c a) (c b))
    refine HI.bil (fun i hi j hj => ((NI2 (p i hi j hj) (pv i j) k (gv i k) (gv j k)).mul _).cg (fun x => ?_) rfl) _ _
    --> i : ℕ;  hi : i < ng;  j : ℕ;  hj : j < ng;  x : Space
    --> ⊢ (fderiv ℝ (gg i) x) (ev k) * (fderiv ℝ (gg j) x) (ev k) * 1 = S i j * 4 / gb i / gb j * (N (pb i j) (pv i j) x * ((x.ofLp k - (gv i).ofLp k) * (x.ofLp k - (gv j).ofLp k)))
    have := m i hi j hj x
    --> this : gg i x * gg j x = S i j * N (pb i j) (pv i j) x
    simp only [gg,Nder] at this ⊢; /-> this : N (gb i) (gv i) x * N (gb j) (gv j) x = S i j * N (pb i j) (pv i j) x  ⊢ -2 / gb i * (x.ofLp k - (gv i).ofLp k) * N (gb i) (gv i) x * (-2 / gb j * (x.ofLp k - (gv j).ofLp k) * N (gb j) (gv j) x) * 1 = … -/ linear_combination 4/gb i/gb j*(x k-gv i k)*(x k-gv j k)*this
  --> a b : ℕ
  --> ⊢ HI (fun x => φ a x * φ b x * Vn x) (bil (fun i j => ∑ n ∈ range 4, Z n * att n i j) (c a) (c b))
  · refine HI.bil (fun i hi j hj => (HI.sum (range 4) fun n _ => ((NC (p i hi j hj) (pv i j) (rr n)).mul (S i j)).mul (Z n)).cg (fun x => ?_) (sum_congr rfl fun n _ => ?_)) _ _
    --> i : ℕ;  hi : i < ng;  j : ℕ;  hj : j < ng;  x : Space
    --> ⊢ gg i x * gg j x * Vn x = ∑ i_1 ∈ range 4, Z i_1 * (S i j * (N (pb i j) (pv i j) x * (1 / ‖x - rr i_1‖)))
    · rw [m i hi j hj,Vn,mul_sum]; congr! 1; /-> a✝ : x✝ ∈ range 4  ⊢ S i j * N (pb i j) (pv i j) x * (Z x✝ * (1 / ‖x - rr x✝‖)) = Z x✝ * (S i j * (N (pb i j) (pv i j) x * (1 / ‖x - rr x✝‖))) -/ ring
    --> i : ℕ;  hi : i < ng;  j : ℕ;  hj : j < ng;  n : ℕ;  x✝ : n ∈ range 4
    --> ⊢ Z n * att n i j = Z n * (S i j * J (pb i j) (‖pv i j - rr n‖ ^ 2))
    · simp [att,pe,rr,nsq,Fin.sum_univ_three,sum_range_succ]
  --> a b e f : ℕ
  --> ⊢ HI (fun p => φ a p.1 * φ b p.1 * (φ e p.2 * φ f p.2) * (1 / ‖p.1 - p.2‖)) (bil (fun i j => bil (eri i j) (c e) (c f)) (c a) (c b))
  · refine (HI.bil (f:=fun i (p:Space×Space) => gg i p.1) (w:=fun p => φ e p.2*φ f p.2*(1/‖p.1-p.2‖)) (fun i hi j hj => ?_) (c a) (c b)).cg (fun _ => mul_assoc _ _ _) rfl
    --> i : ℕ;  hi : i < ng;  j : ℕ;  hj : j < ng
    --> ⊢ HI (fun x => gg i x.1 * gg j x.1 * (φ e x.2 * φ f x.2 * (1 / ‖x.1 - x.2‖))) (bil (eri i j) (c e) (c f))
    refine (HI.bil (f:=fun i (p:Space×Space) => gg i p.2) (w:=fun p => gg i p.1*gg j p.1*(1/‖p.1-p.2‖)) (fun k hk l hl => ?_) (c e) (c f)).cg (fun _ => mul_left_comm _ _ _) rfl
    --> k : ℕ;  hk : k < ng;  l : ℕ;  hl : l < ng
    --> ⊢ HI (fun x => gg k x.2 * gg l x.2 * (gg i x.1 * gg j x.1 * (1 / ‖x.1 - x.2‖))) (eri i j k l)
    exact ((NNC (p i hi j hj) (p k hk l hl) (pv i j) (pv k l)).mul (S i j*S k l)).cg (fun x => by rw [m i hi j hj,m k hk l hl]; ring) (by simp [eri,pe,nsq,Fin.sum_univ_three,sum_range_succ])
  --> ⊢ ∑ k, ∑ a ∈ range 10, bil (T k) (c a) (c a) - 2 * ∑ a ∈ range 10, bil (fun i j => ∑ n ∈ range 4, Z n * att n i j) (c a) (c a) + ∑ a ∈ range 10, ∑ b ∈ range 10, (2 * bil (fun i j => bil (eri i j) (c b) (c b)) (c a) (c a) - bil (fun i j => bil (eri i j) (c b) (c a)) (c a) (c b)) + NR = EU + NR
  have De (i j) : D i j = ∑ a∈range (10), c a i*c a j := rfl
  have Ds (i j) : D i j=D j i := by simp only [De,mul_comm]
  have tr (M) : ∑ a∈range (10), bil M (c a) (c a) = ∑ i∈range (ng), ∑ j∈range (ng), D i j*M i j := by simp only [bil,De,sum_mul,sum_comm (s:=range 10) (t:=range ng)]
  rw [EU]; congr 2
  --> ⊢ … = ∑ i ∈ range ng, ∑ j ∈ range ng, D i j * (kin i j - 2 * ∑ n ∈ range 4, Z n * att n i j)
  · simp only [tr,sum_comm (s:=(univ:Finset (Fin 3))) (t:=range ng),mul_sum (range ng),← sum_sub_distrib]
    --> ⊢ ∑ x ∈ range ng, ∑ x_1 ∈ range ng, (∑ x_2, D x x_1 * T x_2 x x_1 - 2 * (D x x_1 * ∑ n ∈ range 4, Z n * att n x x_1)) = …
    refine sum_congr rfl fun i hi => sum_congr rfl fun j hj => ?_
    --> i : ℕ;  hi : i ∈ range ng;  j : ℕ;  hj : j ∈ range ng
    --> ⊢ ∑ x, D i j * T x i j - 2 * (D i j * ∑ n ∈ range 4, Z n * att n i j) = …
    have := h i (mem_range.1 hi); have := h j (mem_range.1 hj)
    --> this✝ : 0 < gb i;  this : 0 < gb j
    generalize (∑ n∈range (4), Z n*att n i j) = z
    --> z : ℝ  ⊢ ∑ x, D i j * T x i j - 2 * (D i j * z) = D i j * (kin i j - 2 * z)
    simp [T,kin,pe,pc,pb,gt,gv,Fin.sum_univ_three,sum_range_succ]; field_simp; ring
  --> ⊢ … = 4 * ∑ i ∈ range ng, ∑ k ∈ range (i + 1), tw i k * ∑ j ∈ range (i + 1), tw i j * ∑ l ∈ range (k + 1), tw k l * ee i j k l
  have e1 (i j k l) : eri i j k l=eri k l i j := by simp only [eri,sqE,sub_sq_comm (pc i j _),add_comm (pb i j),mul_comm (S i j)]
  have e2 (i j k l) : eri i j k l=eri i j l k := by simp only [eri,Ss k l,pb,pc,add_comm (gb k),mul_comm (gb k) (gb l),add_comm (gb k*_)]
  have f1 (i j k l) : ee i j k l=ee k l i j := by rw [ee,ee,e1,Ds i k,Ds j l,Ds i l,Ds j k]; /-> ⊢ (4 * D i j * D k l - D k i * D l j - D l i * D k j) * eri k l i j = (4 * D k l * D i j - D k i * D l j - D k j * D l i) * eri k l i j -/ ring
  have f2 (i j k l) : ee i j k l=ee i j l k := by rw [ee,ee,e2,Ds k l]; /-> ⊢ (4 * D i j * D l k - D i k * D j l - D i l * D j k) * eri i j l k = (4 * D i j * D l k - D i l * D j k - D i k * D j l) * eri i j l k -/ ring
  trans ∑ i∈range (ng), ∑ j∈range (ng), ∑ k∈range (ng), ∑ l∈range (ng), (2*(D k l*D i j)-D j k*D i l)*eri i j k l
  --> ⊢ … = ∑ i ∈ range ng, ∑ j ∈ range ng, ∑ k ∈ range ng, ∑ l ∈ range ng, (2 * (D k l * D i j) - D j k * D i l) * eri i j k l
  · simp only [bil,De,sub_mul,sum_mul,mul_sum,← sum_sub_distrib,sum_comm (s:=range 10) (t:=range ng)]
    congr! 6; ring
  --> ⊢ ∑ i ∈ range ng, ∑ j ∈ range ng, ∑ k ∈ range ng, ∑ l ∈ range ng, (2 * (D k l * D i j) - D j k * D i l) * eri i j k l = …
  trans ∑ i∈range (ng), ∑ j∈range (ng), ∑ k∈range (ng), ∑ l∈range (k+1), tw k l*ee i j k l
  --> ⊢ … = ∑ i ∈ range ng, ∑ j ∈ range ng, ∑ k ∈ range ng, …
  · congr! 2 with i _ j _
    --> i : ℕ;  a✝¹ : i ∈ range ng;  j : ℕ;  a✝ : j ∈ range ng
    --> ⊢ ∑ k ∈ range ng, ∑ l ∈ range ng, (2 * (D k l * D i j) - D j k * D i l) * eri i j k l = ∑ k ∈ range ng, ∑ l ∈ range (k + 1), tw k l * ee i j k l
    have a := tws _ (f2 i j) ng
    --> a : ∑ i_1 ∈ range ng, ∑ j_1 ∈ range ng, ee i j i_1 j_1 = 2 * ∑ i_1 ∈ range ng, ∑ j_1 ∈ range (i_1 + 1), tw i_1 j_1 * ee i j i_1 j_1
    have b : ∑ k∈range (ng), ∑ l∈range (ng), ee i j k l = ∑ k∈range (ng), ∑ l∈range (ng), (2*(D k l*D i j)-D j k*D i l)*eri i j k l+∑ k∈range (ng), ∑ l∈range (ng), (2*(D l k*D i j)-D j l*D i k)*eri i j l k := by
      simp only [← sum_add_distrib]; congr! 2 with k _ l _; rw [ee,e2,Ds k l]; /-> k : ℕ;  a✝¹ : k ∈ range ng;  l : ℕ;  a✝ : l ∈ range ng  ⊢ (4 * D i j * D l k - D i k * D j l - D i l * D j k) * eri i j l k = (2 * (D l k * D i j) - D j k * D i l) * eri i j l k + … -/ ring
    rw [sum_comm (f:=fun k l => (2*(D l k*D i j)-D j l*D i k)*eri i j l k)] at b; /-> b : … = … + ∑ y ∈ range ng, ∑ x ∈ range ng, (2 * (D y x * D i j) - D j y * D i x) * eri i j y x -/ linarith
  --> ⊢ ∑ i ∈ range ng, ∑ j ∈ range ng, ∑ k ∈ range ng, … = 4 * ∑ i ∈ range ng, ∑ k ∈ range (i + 1), tw i k * ∑ j ∈ range (i + 1), tw i j * ∑ l ∈ range (k + 1), tw k l * ee i j k l
  rw [tws _ fun i j => by simp only [f1 i j,f1 j i,f2 _ _ i j]]
  --> ⊢ 2 * ∑ i ∈ range ng, ∑ j ∈ range (i + 1), tw i j * … = …
  have := tws (fun i k => ∑ j∈range (i+1), tw i j*∑ l∈range (k+1), tw k l*ee i j k l) (fun i k => by simp only [mul_sum]; rw [sum_comm]; congr! 2; rw [f1]; ring) ng
  --> this : ∑ i ∈ range ng, ∑ j ∈ range ng, ∑ j_1 ∈ range (i + 1), tw i j_1 * ∑ l ∈ range (j + 1), tw j l * ee i j_1 j l = 2 * ∑ i ∈ range ng, ∑ j ∈ range (i + 1), tw i j * ∑ j_1 ∈ range (i + 1), tw i j_1 * ∑ l ∈ range (j + 1), tw j l * ee i j_1 j l
  simp only [sum_comm (s:=range ng) (t:=range (_+1)),← mul_sum] at this
  --> this : ∑ x ∈ range ng, ∑ x_1 ∈ range (x + 1), tw x x_1 * ∑ i ∈ range ng, ∑ l ∈ range (i + 1), tw i l * ee x x_1 i l = …
  linarith
end P
end
end
section
open MeasureTheory Finset Real Filter Topology
set_option maxHeartbeats 1000000
noncomputable section
namespace P
abbrev V3 := ℕ→ℕ→ℕ→ℝ
def S3 (l m n:ℕ) (f:V3) := ∑ i∈range (l), ∑ j∈range (m), ∑ k∈range (n), f i j k
lemma sle {n} {f g:ℕ→ℝ} (h:∀ i < n, f i ≤ g i) : ∑ i∈range (n), f i ≤ ∑ i∈range (n), g i := sum_le_sum fun i k => h i (mem_range.1 k)
lemma seq {n} {f g:ℕ→ℝ} (h:∀ i < n, f i=g i) : ∑ i∈range (n), f i = ∑ i∈range (n), g i := sum_congr rfl fun i k => h i (mem_range.1 k)
def pr (u:ℕ→ℝ) (i:ℕ) := if i=0 then 0 else u (i-1)
def dl (u:ℕ→ℝ) (i:ℕ) := u i-pr u i
def Op (n:ℕ) (w u:ℕ→ℝ) (i:ℕ) := w i*dl u i-if i+1 < n then w (i+1)*(u (i+1)-u i) else 0
lemma sbp (n w u v) : ∑ i∈range (n), Op n w u i*v i = ∑ i∈range (n), w i*(dl u i*dl v i) := by
  cases n with
  --> ⊢ ∑ i ∈ range 0, Op 0 w u i * v i = ∑ i ∈ range 0, w i * (dl u i * dl v i)
  | zero => simp
  | succ n =>
    --> ⊢ ∑ i ∈ range (n + 1), Op (n + 1) w u i * v i = ∑ i ∈ range (n + 1), w i * (dl u i * dl v i)
    simp only [Op,sub_mul,dl.eq_1 v,mul_sub _ (v _),mul_sub (w _) (_*_),sum_sub_distrib,mul_assoc]; congr 1
    --> ⊢ ∑ x ∈ range (n + 1), (if x + 1 < n + 1 then w (x + 1) * (u (x + 1) - u x) else 0) * v x = ∑ x ∈ range (n + 1), w x * (dl u x * pr v x)
    rw [sum_range_succ,sum_range_succ']; simp [pr,dl]
    --> ⊢ (∑ x ∈ range n, if x < n then w (x + 1) * (u (x + 1) - u x) * v x else 0) = ∑ x ∈ range n, w (x + 1) * ((u (x + 1) - u x) * v x)
    exact seq fun i h => by simp [h,mul_assoc]
def ed (a b c u v:V3) : V3 := fun i j k => a i j k*(dl (u · j k) i*dl (v · j k) i)+b i j k*(dl (u i · k) j*dl (v i · k) j)+c i j k*(dl (u i j) k*dl (v i j) k)
def Op3 (l m n:ℕ) (a b c u:V3) : V3 := fun i j k => Op l (a · j k) (u · j k) i+Op m (b i · k) (u i · k) j+Op n (c i j) (u i j) k
section
variable {l m n:ℕ} {f g:V3}
lemma S3le (h:∀ i < l, ∀ j < m, ∀ k < n, f i j k ≤ g i j k) : S3 l m n f ≤ S3 l m n g := sle fun i a => sle fun j b => sle (h i a j b)
lemma S3eq (h:∀ i < l, ∀ j < m, ∀ k < n, f i j k=g i j k) : S3 l m n f=S3 l m n g := seq fun i a => seq fun j b => seq (h i a j b)
lemma S3add : S3 l m n (fun i j k => f i j k+g i j k) = S3 l m n f+S3 l m n g := by simp only [S3,sum_add_distrib]
lemma S3sub : S3 l m n (fun i j k => f i j k-g i j k) = S3 l m n f-S3 l m n g := by simp only [S3,sum_sub_distrib]
lemma S3mul (c:ℝ) : S3 l m n (fun i j k => c*f i j k) = c*S3 l m n f := by simp only [S3,mul_sum]
lemma S3sum (t) (f:ℕ→V3) : S3 l m n (fun i j k => ∑ a∈range (t), f a i j k) = ∑ a∈range (t), S3 l m n (f a) := by simp only [S3,sum_comm (t:=range t)]
lemma S3x (f:V3) : S3 l m n f = S3 m n l fun j k i => f i j k := by simp only [S3,sum_comm (s:=range l)]
lemma S3y (f:V3) : S3 l m n f = S3 l n m fun i k j => f i j k := seq fun _ _ => sum_comm
lemma sbp3 (a b c u v) : S3 l m n (fun i j k => Op3 l m n a b c u i j k*v i j k) = S3 l m n (ed a b c u v) := by
  unfold ed; simp only [Op3,add_mul,S3add]; congr 1; congr 1
  --> ⊢ (S3 l m n fun i j k => Op l (fun x => a x j k) (fun x => u x j k) i * v i j k) = S3 l m n fun i j k => a i j k * (dl (fun x => u x j k) i * dl (fun x => v x j k) i)
  · rw [S3x,S3x (l:=l)]; /-> ⊢ (S3 m n l fun j k i => …) = S3 m n l fun j k i => … -/ simp only [S3,sbp]
  --> ⊢ (S3 l m n fun i j k => Op m (fun x => b i x k) (fun x => u i x k) j * v i j k) = S3 l m n fun i j k => b i j k * (dl (fun x => u i x k) j * dl (fun x => v i x k) j)
  · rw [S3y,S3y (m:=m)]; /-> ⊢ (S3 l n m fun i k j => …) = S3 l n m fun i k j => … -/ simp only [S3,sbp]
  --> ⊢ (S3 l m n fun i j k => Op n (c i j) (u i j) k * v i j k) = S3 l m n fun i j k => c i j k * (dl (u i j) k * dl (v i j) k)
  · simp only [S3,sbp]
lemma S3flat (f:ℕ→ℝ) : ∑ I∈range (l*m*n), f I = S3 l m n fun i j k => f ((i*m+j)*n+k) := by
  have (a b) (f:ℕ→ℝ) : ∑ I∈range (a*b), f I = ∑ i∈range (a), ∑ j∈range (b), f (i*b+j) := by
    induction a with
    --> ⊢ ∑ I ∈ range (0 * b), f I = ∑ i ∈ range 0, ∑ j ∈ range b, f (i * b + j)
    | zero => simp
    --> h : ∑ I ∈ range (a * b), f I = ∑ i ∈ range a, ∑ j ∈ range b, f (i * b + j)
    --> ⊢ ∑ I ∈ range ((a + 1) * b), f I = ∑ i ∈ range (a + 1), ∑ j ∈ range b, f (i * b + j)
    | succ a h => rw [Nat.succ_mul,sum_range_add,h,sum_range_succ]
  rw [this,this,S3]
end
lemma gau {n i} (x u:ℕ→ℝ) (h:∀ i < n, 0 < x i) (hi:i < n) {w a:ℝ} (l:a ≤ w) (p) [Decidable p] :
    a*(dl u i*dl u i)+(if p then w-a else 0)*(dl x i*dl (fun i => u i^2/x i) i) ≤ w*(dl u i*dl u i) := by
  have : dl x i*dl (fun i => u i^2/x i) i ≤ dl u i*dl u i := by
    have := h i hi; have := h (i-1) (by omega)
    --> this✝ : 0 < x i;  this : 0 < x (i - 1)
    simp only [dl,pr]; split_ifs
    --> h✝ : i = 0  ⊢ (x i - 0) * (u i ^ 2 / x i - 0) ≤ (u i - 0) * (u i - 0)
    · apply le_of_eq; field_simp; /-> ⊢ (x i - 0) * (u i ^ 2 - x i * 0) = x i * (u i - 0) ^ 2 -/ ring
    --> h✝ : ¬i = 0
    --> ⊢ (x i - x (i - 1)) * (u i ^ 2 / x i - u (i - 1) ^ 2 / x (i - 1)) ≤ (u i - u (i - 1)) * (u i - u (i - 1))
    · field_simp; /-> ⊢ (x i - x (i - 1)) * (x (i - 1) * u i ^ 2 - x i * u (i - 1) ^ 2) ≤ x i * x (i - 1) * (u i - u (i - 1)) ^ 2 -/ nlinarith [sq_nonneg (u i*x (i-1)-u (i-1)*x i)]
  split_ifs <;> nlinarith [mul_self_nonneg (dl u i)]
structure Dir where
  (n m:ℕ) (h H L a:ℕ→ℝ) (b:ℕ→ℕ) (B:ℕ→ℕ→ℝ)
  hH : ∀ I, H I=∑ i∈range (n), if b i=I then h i else 0
  hh : ∀ i < n, 0 < h i ∧ b i < m
  hL : ∀ I < m, 0 < H I ∧ 0 ≤ L I
  hB : Numerics.psd m B
  h1 : Numerics.psd n fun i j => ∑ e∈range (n), a e*Numerics.df e i*Numerics.df e j+(if i=j then (0.002-L (b i))*h i else 0)-h i/H (b i)*(h j/H (b j))*(B (b i) (b j)-if b i=b j then L (b i)*H (b i) else 0)
namespace Dir
variable (D X Y Z:Dir) {I:ℕ} {f g:ℕ→ℝ}
def p (I i:ℕ) := if D.b i=I then D.h i/D.H I else 0
def av (I) (f:ℕ→ℝ) := ∑ i∈range (D.n), D.p I i*f i
lemma add : D.av I (fun i => f i+g i) = D.av I f+D.av I g := by simp only [av,mul_add,sum_add_distrib]
lemma sub : D.av I (fun i => f i-g i) = D.av I f-D.av I g := by simp only [av,mul_sub,sum_sub_distrib]
lemma mul (c:ℝ) : D.av I (fun i => c*f i) = c*D.av I f := by simp only [av,mul_sum,mul_left_comm]
lemma mulr (c:ℝ) : D.av I (fun i => f i*c) = D.av I f*c := by simp only [av,sum_mul,mul_assoc]
lemma sm (t) (f:ℕ→ℕ→ℝ) : D.av I (fun i => ∑ a∈range (t), f a i) = ∑ a∈range (t), D.av I (f a) := by simp only [av,mul_sum]; /-> ⊢ ∑ x ∈ range D.n, ∑ i ∈ range t, D.p I x * f i x = ∑ a ∈ range t, ∑ i ∈ range D.n, D.p I i * f a i -/ exact sum_comm
lemma com (I J) (f:ℕ→ℕ→ℝ) : X.av I (fun i => Y.av J fun j => f i j) = Y.av J fun j => X.av I fun i => f i j := by simp only [av.eq_1 Y,sm,mul]
lemma ave : D.av I f = (∑ i∈range (D.n), if D.b i=I then D.h i*f i else 0)/D.H I := by
  simp only [av,p,sum_div]; congr! 1; /-> a✝ : x✝ ∈ range D.n  ⊢ (if D.b x✝ = I then D.h x✝ / D.H I else 0) * f x✝ = (if D.b x✝ = I then D.h x✝ * f x✝ else 0) / D.H I -/ split_ifs <;> ring
lemma con (h:I < D.m) (c:ℝ) : D.av I (fun _ => c) = c := by
  rw [ave,div_eq_iff (D.hL I h).1.ne',hH,mul_sum]; /-> ⊢ (∑ i ∈ range D.n, if D.b i = I then D.h i * c else 0) = ∑ i ∈ range D.n, c * if D.b i = I then D.h i else 0 -/ simp [mul_comm]
lemma le (h:I < D.m) (l:∀ i < D.n, f i ≤ g i) : D.av I f ≤ D.av I g := sle fun i k => mul_le_mul_of_nonneg_left (l i k) (by have := (D.hL I h).1; have := (D.hh i k).1; unfold p; /-> this✝ : 0 < D.H I;  this : 0 < D.h i  ⊢ 0 ≤ if D.b i = I then D.h i / D.H I else 0 -/ positivity)
lemma sel (f:ℕ→ℕ→ℝ) : ∑ I∈range (D.m), D.av I (f I) = ∑ i∈range (D.n), D.h i/D.H (D.b i)*f (D.b i) i := by
  unfold av; rw [sum_comm]; /-> ⊢ ∑ y ∈ range D.n, ∑ x ∈ range D.m, D.p x y * f x y = ∑ i ∈ range D.n, D.h i / D.H (D.b i) * f (D.b i) i -/ exact seq fun i h => by simp [p,(D.hh i h).2]
lemma part (f:ℕ→ℕ→ℝ) : ∑ I∈range (D.m), D.H I*D.av I (f I) = ∑ i∈range (D.n), D.h i*f (D.b i) i := by
  simp only [← mul,sel]; /-> ⊢ ∑ i ∈ range D.n, D.h i / D.H (D.b i) * (D.H (D.b i) * f (D.b i) i) = ∑ i ∈ range D.n, D.h i * f (D.b i) i -/ exact seq fun i h => by have := (D.hL _ (D.hh i h).2).1; /-> i : ℕ;  h : i < D.n;  this : 0 < D.H (D.b i)  ⊢ D.h i / D.H (D.b i) * (D.H (D.b i) * f (D.b i) i) = D.h i * f (D.b i) i -/ field_simp
lemma jen (h:I < D.m) (f) : D.av I f^2 ≤ D.av I fun i => f i^2 := by
  have := D.le h (f:=fun i => 2*D.av I f*f i-D.av I f^2) (g:=fun i => f i^2) fun i _ => by nlinarith [sq_nonneg (f i-D.av I f)]
  --> this : (D.av I fun i => 2 * D.av I f * f i - D.av I f ^ 2) ≤ D.av I fun i => f i ^ 2
  simp only [sub,mul,D.con h] at this; /-> this : 2 * D.av I f * D.av I f - D.av I f ^ 2 ≤ D.av I fun i => f i ^ 2 -/ linarith
def Q (v:ℕ→ℝ) := ∑ I∈range (D.m), ∑ K∈range (D.m), v I*D.B I K*v K
lemma jQ (h:I < Y.m) (f:ℕ→ℕ→ℝ) : X.Q (fun a => Y.av I (f a)) ≤ Y.av I fun i => X.Q (f · i) := by
  have := Y.le h fun i _ => X.hB fun a => f a i-Y.av I (f a)
  --> this : (Y.av I fun i => 0) ≤ Y.av I fun i => ∑ i_1 ∈ range X.m, ∑ j ∈ range X.m, (f i_1 i - Y.av I (f i_1)) * X.B i_1 j * (f j i - Y.av I (f j))
  simp only [mul_sub,sub_mul,sum_sub_distrib,sub,sm,mul,mulr,Y.con h,Q] at this ⊢; linarith
def var (I) (f:ℕ→ℝ) := D.av I (fun i => f i^2)-D.av I f^2
lemma vare (h:I < D.m) (f) : D.var I f = D.av I fun i => (f i-D.av I f)^2 := by simp only [var,sub_sq,add,sub,mulr,mul,D.con h]; /-> ⊢ (D.av I fun i => f i ^ 2) - D.av I f ^ 2 = (D.av I fun i => f i ^ 2) - 2 * D.av I f * D.av I f + D.av I f ^ 2 -/ ring
lemma jV {J} (h:I < X.m) (k:J < Y.m) (f:ℕ→ℕ→ℝ) : X.var I (fun i => Y.av J (f i)) ≤ Y.av J fun j => X.var I (f · j) := by
  simp only [X.vare h]; rw [com Y X]; refine X.le h fun i _ => ?_
  --> i : ℕ;  x✝ : i < X.n
  --> ⊢ (Y.av J (f i) - X.av I fun i => Y.av J (f i)) ^ 2 ≤ Y.av J fun i_1 => (f i i_1 - X.av I fun x => f x i_1) ^ 2
  rw [com X Y,← sub]; /-> ⊢ (Y.av J fun i_1 => f i i_1 - X.av I fun i => f i i_1) ^ 2 ≤ … -/ exact Y.jen k _
lemma one (u:ℕ→ℝ) : D.Q (D.av · u)+∑ I∈range (D.m), D.H I*(D.L I*D.var I u) ≤ ∑ i∈range (D.n), (D.a i*(dl u i*dl u i)+0.002*(D.h i*u i^2)) := by
  have h := D.h1 u
  have a : ∑ i∈range (D.n), ∑ j∈range (D.n), u i*(∑ e∈range (D.n), D.a e*Numerics.df e i*Numerics.df e j)*u j = ∑ e∈range (D.n), D.a e*(dl u e*dl u e) := by
    simp only [mul_sum,sum_mul]; rw [← S3,S3x,S3x]; refine seq fun e h => ?_
    --> e : ℕ;  h : e < D.n
    --> ⊢ ∑ j ∈ range D.n, ∑ k ∈ range D.n, (fun j k i => u k * (D.a j * Numerics.df j k * Numerics.df j i) * u i) e j k = D.a e * (dl u e * dl u e)
    have : dl u e=∑ i∈range (D.n), Numerics.df e i*u i := by
      cases e with
      --> h : 0 < D.n  ⊢ dl u 0 = ∑ i ∈ range D.n, Numerics.df 0 i * u i
      | zero => simp [dl,pr,Numerics.df,h]
      --> h : e + 1 < D.n  ⊢ dl u (e + 1) = ∑ i ∈ range D.n, Numerics.df (e + 1) i * u i
      | succ e => simp [dl,pr,Numerics.df,sub_mul,h,Nat.lt_of_succ_lt h]
    rw [this,sum_mul_sum]; simp only [mul_sum]; congr! 2; /-> a✝¹ : x✝¹ ∈ range D.n;  a✝ : x✝ ∈ range D.n  ⊢ u x✝¹ * (D.a e * Numerics.df e x✝¹ * Numerics.df e x✝) * u x✝ = D.a e * (Numerics.df e x✝¹ * u x✝¹ * (Numerics.df e x✝ * u x✝)) -/ ring
  have b (M:ℕ→ℕ→ℝ) : ∑ i∈range (D.n), ∑ j∈range (D.n), u i*(D.h i/D.H (D.b i)*(D.h j/D.H (D.b j))*M (D.b i) (D.b j))*u j = ∑ I∈range (D.m), ∑ K∈range (D.m), D.av I u*M I K*D.av K u := by
    simp only [← mul,sel]; rw [sum_comm (s:=range D.m)]; simp only [mul_assoc,← mulr,← mul,sel]; rw [sum_comm]; congr! 2; /-> x✝¹ : ℕ;  a✝¹ : x✝¹ ∈ range D.n;  x✝ : ℕ;  a✝ : x✝ ∈ range D.n  ⊢ u x✝ * (D.h x✝ / D.H (D.b x✝) * (D.h x✝¹ / D.H (D.b x✝¹) * (M (D.b x✝) (D.b x✝¹) * u x✝¹))) = D.h x✝ / D.H (D.b x✝) * (D.h x✝¹ / D.H (D.b x✝¹) * (u x✝ * (M (D.b x✝) (D.b x✝¹) * u x✝¹))) -/ ring
  have b := b fun I K => D.B I K-if I=K then D.L I*D.H I else 0
  --> b : ∑ i ∈ range D.n, ∑ j ∈ range D.n, u i * (… * (D.B (D.b i) (D.b j) - if D.b i = D.b j then D.L (D.b i) * D.H (D.b i) else 0)) * u j = ∑ I ∈ range D.m, ∑ K ∈ range D.m, D.av I u * (D.B I K - if I = K then D.L I * D.H I else 0) * D.av K u
  simp only [mul_sub,sub_mul,mul_add,add_mul,sum_add_distrib,sum_sub_distrib,a,mul_ite,ite_mul,mul_zero,zero_mul] at h b
  simp only [b,sum_ite_eq,sum_ite_mem,inter_self,sum_sub_distrib] at h
  --> h : 0 ≤ ∑ e ∈ range D.n, D.a e * (dl u e * dl u e) + (∑ x ∈ range D.n, u x * (2e-3 * D.h x) * u x - ∑ x ∈ range D.n, u x * (D.L (D.b x) * D.h x) * u x) - (∑ x ∈ range D.m, ∑ x_1 ∈ range D.m, D.av x u * D.B x x_1 * D.av x_1 u - ∑ x ∈ range D.m, D.av x u * (D.L x * D.H x) * D.av x u)
  have c := D.part fun I i => D.L I*u i^2
  --> c : (∑ I ∈ range D.m, D.H I * D.av I fun i => D.L I * u i ^ 2) = ∑ i ∈ range D.n, D.h i * (D.L (D.b i) * u i ^ 2)
  simp only [mul] at c
  --> c : ∑ x ∈ range D.m, D.H x * (D.L x * D.av x fun i => u i ^ 2) = ∑ i ∈ range D.n, D.h i * (D.L (D.b i) * u i ^ 2)
  simp only [Q,var,mul_sub,sum_sub_distrib,sum_add_distrib,c]
  --> ⊢ ∑ x ∈ range D.m, ∑ x_1 ∈ range D.m, D.av x u * D.B x x_1 * D.av x_1 u + (∑ i ∈ range D.n, D.h i * (D.L (D.b i) * u i ^ 2) - ∑ x ∈ range D.m, D.H x * (D.L x * D.av x u ^ 2)) ≤ ∑ x ∈ range D.n, D.a x * (dl u x * dl u x) + ∑ x ∈ range D.n, 2e-3 * (D.h x * u x ^ 2)
  simp only [sq,mul_comm,mul_left_comm,mul_assoc] at h ⊢
  --> h : 0 ≤ ∑ x ∈ range D.n, dl u x * (dl u x * D.a x) + (∑ x ∈ range D.n, u x * (u x * (2e-3 * D.h x)) - ∑ x ∈ range D.n, u x * (u x * (D.h x * D.L (D.b x)))) - (∑ x ∈ range D.m, ∑ x_1 ∈ range D.m, D.av x u * (D.av x_1 u * D.B x x_1) - ∑ x ∈ range D.m, D.av x u * (D.av x u * (D.H x * D.L x)))
  --> ⊢ ∑ x ∈ range D.m, ∑ x_1 ∈ range D.m, D.av x u * (D.av x_1 u * D.B x x_1) + (∑ x ∈ range D.n, u x * (u x * (D.h x * D.L (D.b x))) - ∑ x ∈ range D.m, D.av x u * (D.av x u * (D.H x * D.L x))) ≤ ∑ x ∈ range D.n, dl u x * (dl u x * D.a x) + ∑ x ∈ range D.n, u x * (u x * (2e-3 * D.h x))
  linarith
def A3 (u:V3) : V3 := fun I J K => X.av I fun i => Y.av J fun j => Z.av K fun k => u i j k
lemma part3 (f:ℕ→ℕ→ℕ→V3) : S3 X.m Y.m Z.m (fun I J K => X.H I*Y.H J*Z.H K*A3 X Y Z (f I J K) I J K) = S3 X.n Y.n Z.n fun i j k => X.h i*Y.h j*Z.h k*f (X.b i) (Y.b j) (Z.b k) i j k := by
  simp only [S3,mul_assoc,← mul_sum]
  --> ⊢ ∑ x ∈ range X.m, X.H x * ∑ i ∈ range Y.m, Y.H i * ∑ i_1 ∈ range Z.m, Z.H i_1 * X.A3 Y Z (f x i i_1) x i i_1 = ∑ x ∈ range X.n, X.h x * ∑ i ∈ range Y.n, Y.h i * ∑ i_1 ∈ range Z.n, Z.h i_1 * f (X.b x) (Y.b i) (Z.b i_1) x i i_1
  rw [← X.part fun I i => ∑ j∈range (Y.n), Y.h j*∑ k∈range (Z.n), Z.h k*f I (Y.b j) (Z.b k) i j k]
  --> ⊢ … = ∑ I ∈ range X.m, X.H I * X.av I fun i => ∑ j ∈ range Y.n, Y.h j * ∑ k ∈ range Z.n, Z.h k * f I (Y.b j) (Z.b k) i j k
  congr! 2 with I
  --> I : ℕ;  a✝ : I ∈ range X.m
  --> ⊢ ∑ i ∈ range Y.m, Y.H i * ∑ i_1 ∈ range Z.m, Z.H i_1 * X.A3 Y Z (f I i i_1) I i i_1 = …
  simp only [A3,← X.mul,← X.sm]; congr 1; ext i
  --> i : ℕ
  --> ⊢ (∑ a ∈ range Y.m, Y.H a * ∑ a_1 ∈ range Z.m, Z.H a_1 * Y.av a fun j => Z.av a_1 fun k => f I a a_1 i j k) = …
  simp only [← Y.mul (Z.H _),← Y.sm,part]
lemma dir (u:V3) : S3 X.m Y.m Z.m (fun I J K => X.H I*Y.H J*(∑ x∈range (Z.m), A3 X Y Z u I J K*Z.B K x*A3 X Y Z u I J x)+X.H I*Y.H J*(Z.H K*(Z.L K*X.av I fun i => Y.av J fun j => Z.var K (u i j)))) ≤ 
    S3 X.n Y.n Z.n fun i j k => X.h i*Y.h j*(Z.a k*(dl (u i j) k*dl (u i j) k)+0.002*(Z.h k*u i j k^2)) := by
  simp only [← mul_add,S3,mul_assoc (X.H _),mul_assoc (X.h _),← mul_sum]
  --> ⊢ ∑ x ∈ range X.m, X.H x * ∑ i ∈ range Y.m, Y.H i * ∑ i_1 ∈ range Z.m, (∑ x_1 ∈ range Z.m, X.A3 Y Z u x i i_1 * Z.B i_1 x_1 * X.A3 Y Z u x i x_1 + Z.H i_1 * (Z.L i_1 * X.av x fun i_2 => Y.av i fun j => Z.var i_1 (u i_2 j))) ≤ ∑ x ∈ range X.n, X.h x * ∑ i ∈ range Y.n, Y.h i * ∑ i_1 ∈ range Z.n, (Z.a i_1 * (dl (u x i) i_1 * dl (u x i) i_1) + 2e-3 * (Z.h i_1 * u x i i_1 ^ 2))
  have p (D:Dir) (f:ℕ→ℝ) := (D.part fun _ => f).symm
  --> p : ∀ (D : Dir) (f : ℕ → ℝ), ∑ i ∈ range D.n, D.h i * f i = ∑ I ∈ range D.m, D.H I * D.av I f
  simp only [p Y]; rw [p X]
  --> ⊢ … ≤ ∑ I ∈ range X.m, X.H I * X.av I fun x => ∑ I ∈ range Y.m, Y.H I * Y.av I fun i => …
  refine sle fun I hI => mul_le_mul_of_nonneg_left ?_ (X.hL I hI).1.le
  --> I : ℕ;  hI : I < X.m
  --> ⊢ ∑ i ∈ range Y.m, Y.H i * ∑ i_1 ∈ range Z.m, (∑ x ∈ range Z.m, X.A3 Y Z u I i i_1 * Z.B i_1 x * X.A3 Y Z u I i x + Z.H i_1 * (Z.L i_1 * X.av I …)) ≤ …
  rw [sm]; refine sle fun J hJ => ?_
  --> J : ℕ;  hJ : J < Y.m
  --> ⊢ Y.H J * ∑ i ∈ range Z.m, (∑ x ∈ range Z.m, X.A3 Y Z u I J i * Z.B i x * X.A3 Y Z u I J x + Z.H i * (Z.L i * X.av I fun i_1 => Y.av J fun j => Z.var i (u i_1 j))) ≤ X.av I fun x => Y.H J * Y.av J …
  rw [mul]; refine mul_le_mul_of_nonneg_left (le_trans ?_ (X.le hI fun i _ => Y.le hJ fun j _ => Z.one (u i j))) (Y.hL J hJ).1.le
  --> ⊢ … ≤ X.av I fun i => Y.av J fun j => (Z.Q fun x => Z.av x (u i j)) + ∑ I ∈ range Z.m, Z.H I * (Z.L I * Z.var I (u i j))
  simp only [add,sm,mul,sum_add_distrib,add_le_add_iff_right]
  --> ⊢ ∑ x ∈ range Z.m, ∑ x_1 ∈ range Z.m, X.A3 Y Z u I J x * Z.B x x_1 * X.A3 Y Z u I J x_1 ≤ X.av I fun i => Y.av J fun i_1 => Z.Q fun x => Z.av x (u i i_1)
  exact (jQ Z X hI _).trans (X.le hI fun i _ => jQ Z Y hJ _)
def Co (d v:V3) := S3 X.m Y.m Z.m fun I J K => Y.H J*Z.H K*(∑ x∈range (X.m), v I J K*X.B I x*v x J K)+Z.H K*X.H I*(∑ x∈range (Y.m), v I J K*Y.B J x*v I x K)+X.H I*Y.H J*(∑ x∈range (Z.m), v I J K*Z.B K x*v I J x)+X.H I*Y.H J*Z.H K*d I J K*v I J K^2
def LM : V3 := fun I J K => min (X.L I) (min (Y.L J) (Z.L K))
lemma prior (u d:V3) (hd:∀ i < X.n, ∀ j < Y.n, ∀ k < Z.n, 0 < d i j k) :
    Co X Y Z (fun I J K => 1/A3 X Y Z (fun i j k => 1/d i j k) I J K-LM X Y Z I J K) (A3 X Y Z u) ≤ S3 X.n Y.n Z.n fun i j k =>
      ed (fun i j k => X.a i*(Y.h j*Z.h k)) (fun i j k => Y.a j*(X.h i*Z.h k)) (fun i j k => Z.a k*(X.h i*Y.h j)) u u i j k+X.h i*Y.h j*Z.h k*(d i j k+0.006-LM X Y Z (X.b i) (Y.b j) (Z.b k))*u i j k^2 := by
  have a := dir Y Z X fun j k i => u i j k
  --> a : (S3 Y.m Z.m X.m fun I J K => Y.H I * Z.H J * ∑ x ∈ range X.m, Y.A3 Z X (fun j k i => u i j k) I J K * X.B K x * Y.A3 Z X (fun j k i => u i j k) I J x + Y.H I * Z.H J * (X.H K * (X.L K * Y.av I fun i => Z.av J fun j => X.var K fun i_1 => u i_1 i j))) ≤ S3 Y.n Z.n X.n fun i j k => Y.h i * Z.h j * (X.a k * (dl (fun i_1 => u i_1 i j) k * dl (fun i_1 => u i_1 i j) k) + 2e-3 * (X.h k * u k i j ^ 2))
  have b := dir Z X Y fun k i j => u i j k
  --> b : (S3 Z.m X.m Y.m fun I J K => Z.H I * X.H J * ∑ x ∈ range Y.m, Z.A3 X Y (fun k i j => u i j k) I J K * Y.B K x * Z.A3 X Y (fun k i j => u i j k) I J x + Z.H I * X.H J * (Y.H K * (Y.L K * Z.av I fun i => X.av J fun j => Y.var K fun j_1 => u j j_1 i))) ≤ S3 Z.n X.n Y.n fun i j k => Z.h i * X.h j * (Y.a k * (dl (fun j_1 => u j j_1 i) k * dl (fun j_1 => u j j_1 i) k) + 2e-3 * (Y.h k * u j k i ^ 2))
  rw [S3x (l:=Y.m),S3x (l:=Y.n),S3x (l:=Z.m),S3x (l:=Z.n)] at a
  --> a : (S3 X.m Y.m Z.m fun j k i => Y.H k * Z.H i * ∑ x ∈ range X.m, Y.A3 Z X (fun j k i => u i j k) k i j * X.B j x * Y.A3 Z X (fun j k i => u i j k) k i x + Y.H k * Z.H i * (X.H j * (X.L j * Y.av k fun i_1 => Z.av i fun j_1 => X.var j fun i => u i i_1 j_1))) ≤ S3 X.n Y.n Z.n fun j k i => Y.h k * Z.h i * (X.a j * (dl (fun i_1 => u i_1 k i) j * dl (fun i_1 => u i_1 k i) j) + 2e-3 * (X.h j * u j k i ^ 2))
  rw [S3x (l:=Z.m),S3x (l:=Z.n)] at b
  --> b : (S3 X.m Y.m Z.m fun j k i => Z.H i * X.H j * ∑ x ∈ range Y.m, Z.A3 X Y (fun k i j => u i j k) i j k * Y.B k x * Z.A3 X Y (fun k i j => u i j k) i j x + Z.H i * X.H j * (Y.H k * (Y.L k * Z.av i fun i => X.av j fun j => Y.var k fun j_1 => u j j_1 i))) ≤ S3 X.n Y.n Z.n fun j k i => …
  have c := add_le_add (add_le_add (add_le_add a b) (dir X Y Z u)) (part3 X Y Z fun I J K i j k => d i j k*u i j k^2-LM X Y Z I J K*u i j k^2).le
  simp only [← S3add] at c
  refine le_trans (S3le fun I hI J hJ K hK => ?_) (c.trans_eq (S3eq fun _ _ _ _ _ _ => by simp only [ed]; /-> x✝⁵ : ℕ;  x✝⁴ : x✝⁵ < X.n;  x✝³ : ℕ;  x✝² : x✝³ < Y.n;  x✝¹ : ℕ;  x✝ : x✝¹ < Z.n  ⊢ (long) -/ ring))
  --> I : ℕ;  hI : I < X.m;  J : ℕ;  hJ : J < Y.m;  K : ℕ;  hK : K < Z.m  ⊢ (long)
  clear a b c
  have e1 (I J K) : A3 Y Z X (fun j k i => u i j k) J K I = A3 X Y Z u I J K := by simp only [A3,com _ X]
  have e2 (I J K) : A3 Z X Y (fun k i j => u i j k) K I J = A3 X Y Z u I J K := by simp only [A3,com Z]
  simp only [e1,e2]
  have vx := (jV X Y hI hJ _).trans (Y.le hJ fun j _ => jV X Z hI hK fun i k => u i j k)
  --> vx : (X.var I fun i => Y.av J fun j => Z.av K fun k => u i j k) ≤ Y.av J fun j => Z.av K fun j_1 => X.var I fun x => u x j j_1
  --> ⊢ (long)
  have vy := X.le hI fun i _ => jV Y Z hJ hK (u i)
  --> vy : (X.av I fun i => Y.var J fun i_1 => Z.av K (u i i_1)) ≤ X.av I fun i => Z.av K fun j => Y.var J fun x => u i x j
  --> ⊢ (long)
  rw [com X Z] at vy
  --> vy : … ≤ Z.av K fun j => X.av I fun i => Y.var J fun x => u i x j  ⊢ (long)
  have nn (X Y Z:Dir) {I J K} (a:I < X.m) (b:J < Y.m) (c:K < Z.m) (f:V3) : 0 ≤ X.av I fun i => Y.av J fun j => Z.var K (f i j) := by
    simpa only [X.con a,Y.con b,var] using X.le a fun i _ => Y.le b fun j _ => sub_nonneg.2 (Z.jen c (f i j))
  set L := LM X Y Z I J K
  have l0 : 0 ≤ L := le_min (X.hL I hI).2 (le_min (Y.hL J hJ).2 (Z.hL K hK).2)
  have l1 := mul_le_mul (show L ≤ X.L I by simp [L,LM]) vx (sub_nonneg.2 (X.jen hI _)) (X.hL I hI).2
  --> l1 : (L * X.var I fun i => Y.av J fun j => Z.av K fun k => u i j k) ≤ X.L I * Y.av J fun j => Z.av K fun j_1 => X.var I fun x => u x j j_1
  --> ⊢ (long)
  have l2 := mul_le_mul_of_nonneg_right (show L ≤ Y.L J by simp [L,LM]) (nn Z X Y hK hI hJ fun k i j => u i j k)
  --> l2 : (L * Z.av K fun i => X.av I fun j => Y.var J fun j_1 => u j j_1 i) ≤ Y.L J * Z.av K fun i => X.av I fun j => Y.var J fun j_1 => u j j_1 i
  --> ⊢ (long)
  have l3 := mul_le_mul_of_nonneg_right (show L ≤ Z.L K by simp [L,LM]) (nn X Y Z hI hJ hK u)
  --> l3 : (L * X.av I fun i => Y.av J fun j => Z.var K (u i j)) ≤ Z.L K * X.av I fun i => Y.av J fun j => Z.var K (u i j)
  --> ⊢ (long)
  have hm : 1/A3 X Y Z (fun i j k => 1/d i j k) I J K*A3 X Y Z u I J K^2 ≤ A3 X Y Z (fun i j k => d i j k*u i j k^2) I J K := by
    have q (t:ℝ) := X.le hI fun i a => Y.le hJ fun j b => Z.le hK fun k c => show 2*t*u i j k-t^2*(1/d i j k) ≤ d i j k*u i j k^2 by
      have := hd i a j b k c; field_simp; /-> this : 0 < d i j k  ⊢ t * (2 * u i j k * d i j k - t) ≤ u i j k ^ 2 * d i j k ^ 2 -/ nlinarith only [sq_nonneg (t-d i j k*u i j k)]
    --> q : ∀ (t : ℝ), (X.av I fun i => Y.av J fun j => Z.av K fun k => 2 * t * u i j k - t ^ 2 * (1 / d i j k)) ≤ X.av I fun i => Y.av J fun j => Z.av K fun k => d i j k * u i j k ^ 2
    simp only [sub,mul] at q
    --> q : ∀ (t : ℝ), ((2 * t * X.av I fun i => Y.av J fun i_1 => Z.av K (u i i_1)) - t ^ 2 * X.av I fun i => Y.av J fun i_1 => Z.av K fun i_2 => 1 / d i i_1 i_2) ≤ …
    have (a b:ℝ) : 1/a*b^2=2*(b/a)*b-(b/a)^2*a := by grind
    rw [this]; /-> ⊢ 2 * (X.A3 Y Z u I J K / …) * X.A3 Y Z u I J K - (X.A3 Y Z u I J K / X.A3 Y Z (fun i j k => 1 / d i j k) I J K) ^ 2 * X.A3 Y Z (fun i j k => 1 / d i j k) I J K ≤ … -/ exact q _
  have p := (mul_pos (mul_pos (X.hL I hI).1 (Y.hL J hJ).1) (Z.hL K hK).1).le
  --> p : 0 ≤ X.H I * Y.H J * Z.H K  ⊢ (long)
  have := mul_le_mul_of_nonneg_left (add_le_add (add_le_add (add_le_add l1 l3) hm) ((mul_le_mul_of_nonneg_left vy l0).trans l2)) p
  simp only [var,A3,sub,mul] at this ⊢
  linear_combination this
end Dir
lemma ddom {m} {G:ℕ→ℕ→ℝ} {w:ℕ→ℝ} (h:∀ a < m, 0 < w a ∧ ∑ b∈range (m), |G a b+G b a| * w b < 4*G a a*w a) (c:ℕ→ℝ) :
    ∃ e:ℕ→ℝ, (∀ a < m, 0 < e a) ∧ ∑ a∈range (m), e a*c a^2 ≤ ∑ a∈range (m), ∑ b∈range (m), c a*c b*G a b := by
  refine ⟨fun a => (4*G a a*w a-∑ b∈range (m), |G a b+G b a| * w b)/(2*w a),fun a k => div_pos (sub_pos.2 (h a k).2) (mul_pos two_pos (h a k).1),?_⟩
  --> ⊢ ∑ a ∈ range m, (fun a => (4 * G a a * w a - ∑ b ∈ range m, |G a b + G b a| * w b) / (2 * w a)) a * c a ^ 2 ≤ …
  let F (a b) := c a*c b*G a b+|G a b+G b a| * w b*(c a^2/(2*w a))-if a=b then 4*G a a*w a*(c a^2/(2*w a)) else 0
  have := sle fun a ha => sle fun b hb => show 0 ≤ F a b+F b a by
    have p := (h a ha).1; have q := (h b hb).1
    --> ha : a < m;  hb : b < m;  p : 0 < w a;  q : 0 < w b
    simp only [F,eq_comm (a:=b),add_comm (G b a)]; split_ifs with e
    --> e : a = b
    --> ⊢ 0 ≤ c a * c b * G a b + |G a b + G b a| * w b * (c a ^ 2 / (2 * w a)) - 4 * G a a * w a * (c a ^ 2 / (2 * w a)) + (c b * c a * G b a + |G a b + G b a| * w a * (c b ^ 2 / (2 * w b)) - 4 * G b b * w b * (c b ^ 2 / (2 * w b)))
    · subst e; field_simp; /-> hb : a < m;  q : 0 < w a  ⊢ 0 * 2 ≤ c a ^ 2 * (1 + 1) * (G a a * 2 + |G a a * (1 + 1)| - G a a * 4) -/ nlinarith only [le_abs_self (G a a+G a a),mul_nonneg (sq_nonneg (c a)) (sub_nonneg.2 (le_abs_self (G a a+G a a))),show |G a a*(1+1)| = |G a a+G a a| by ring_nf]
    --> e : ¬a = b
    --> ⊢ 0 ≤ c a * c b * G a b + |G a b + G b a| * w b * (c a ^ 2 / (2 * w a)) - 0 + (c b * c a * G b a + |G a b + G b a| * w a * (c b ^ 2 / (2 * w b)) - 0)
    · field_simp; rcases abs_cases (G a b+G b a) with ⟨e,k⟩|⟨e,k⟩ <;> rw [e]
      --> e : |G a b + G b a| = G a b + G b a;  k : 0 ≤ G a b + G b a
      --> ⊢ 0 * w b * 2 * w a ≤ w b * (c a * (c b * G a b * 2 * w a + c a * (G a b + G b a) * w b) - 0 * 2 * w a) + w a * (c b * (c a * G b a * w b * 2 + c b * (G a b + G b a) * w a) - 0 * w b * 2)
      · nlinarith only [mul_nonneg k (sq_nonneg (c a*w b+c b*w a))]
      --> e : |G a b + G b a| = -(G a b + G b a);  k : G a b + G b a < 0
      --> ⊢ 0 * w b * 2 * w a ≤ w b * (c a * (c b * G a b * 2 * w a + c a * -(G a b + G b a) * w b) - 0 * 2 * w a) + w a * (c b * (c a * G b a * w b * 2 + c b * -(G a b + G b a) * w a) - 0 * w b * 2)
      · nlinarith only [mul_nonneg (neg_nonneg.2 k.le) (sq_nonneg (c a*w b-c b*w a))]
  --> this : ∑ i ∈ range m, ∑ i ∈ range m, 0 ≤ ∑ i ∈ range m, ∑ i_1 ∈ range m, (F i i_1 + F i_1 i)
  simp only [sum_add_distrib,sum_const_zero] at this
  --> this : 0 ≤ ∑ x ∈ range m, ∑ x_1 ∈ range m, F x x_1 + ∑ x ∈ range m, ∑ x_1 ∈ range m, F x_1 x
  rw [sum_comm (f:=fun a b => F b a)] at this
  --> this : 0 ≤ ∑ x ∈ range m, ∑ x_1 ∈ range m, F x x_1 + ∑ y ∈ range m, ∑ x ∈ range m, F y x
  simp only [F,sum_add_distrib,sum_sub_distrib,sum_ite_eq,sum_ite_mem,inter_self,← sum_mul] at this
  simp only [div_mul_eq_mul_div,sub_mul,sub_div,sum_sub_distrib]; simp only [mul_div_assoc]; /-> ⊢ ∑ x ∈ range m, 4 * G x x * w x * (c x ^ 2 / (2 * w x)) - ∑ x ∈ range m, (∑ b ∈ range m, |G x b + G b x| * w b) * (c x ^ 2 / (2 * w x)) ≤ … -/ linarith
lemma solve {m} {M N:ℕ→ℕ→ℝ} (h:∀ a < m, ∑ b∈range (m), |∑ l∈range (m), N a l*M l b+∑ l∈range (m), N b l*M l a| < 4*∑ l∈range (m), N a l*M l a) (y:ℕ→ℝ) : ∃ c:ℕ→ℝ, ∀ l < m, ∑ a∈range (m), c a*M l a=y l := by
  let A : Matrix (Fin m) (Fin m) ℝ := .of fun i j => M i j
  have ex (v:Fin m→ℝ) : ∃ c:ℕ→ℝ, (∀ i:Fin m, c i=v i) ∧ ∀ l (h:l < m), ∑ a∈range (m), c a*M l a=A.mulVecLin v ⟨l,h⟩ :=
    ⟨fun i => if h:i < m then v ⟨i,h⟩ else 0,by simp,by simp [sum_range,Matrix.mulVec,dotProduct,A,mul_comm]⟩
  obtain ⟨v,hv⟩ := LinearMap.surjective_of_injective (f:=A.mulVecLin) ((injective_iff_map_eq_zero _).2 fun v z => by
    --> v : Fin m → ℝ;  z : A.mulVecLin v = 0  ⊢ v = 0
    obtain ⟨c,c1,c2⟩ := ex v
    --> c : ℕ → ℝ;  c1 : ∀ (i : Fin m), c ↑i = v i
    --> c2 : ∀ (l : ℕ) (h : l < m), ∑ a ∈ range m, c a * M l a = A.mulVecLin v ⟨l, h⟩
    obtain ⟨e,e1,e2⟩ := ddom (m:=m) (G:=fun a b => ∑ l∈range (m), N a l*M l b) (w:=fun _ => 1) (by simpa using h) c
    --> e : ℕ → ℝ;  e1 : ∀ a < m, 0 < e a
    --> e2 : ∑ a ∈ range m, e a * c a ^ 2 ≤ ∑ a ∈ range m, ∑ b ∈ range m, c a * c b * ∑ l ∈ range m, N a l * M l b
    have : ∑ a∈range (m), e a*c a^2 ≤ 0 := e2.trans_eq (sum_eq_zero fun a _ => by
      --> a : ℕ;  x✝ : a ∈ range m  ⊢ ∑ b ∈ range m, c a * c b * ∑ l ∈ range m, N a l * M l b = 0
      simp only [mul_sum]; rw [sum_comm]; refine sum_eq_zero fun l h => ?_
      --> l : ℕ;  h : l ∈ range m  ⊢ ∑ x ∈ range m, c a * c x * (N a l * M l x) = 0
      simp only [mul_mul_mul_comm (c a),← mul_sum,c2 l (mem_range.1 h),z,Pi.zero_apply,mul_zero])
    ext i
    --> i : Fin m  ⊢ v i = 0 i
    have := (single_le_sum (f:=fun a => e a*c a^2) (fun a h => mul_nonneg (e1 a (mem_range.1 h)).le (sq_nonneg _)) (mem_range.2 i.2)).trans this
    --> this : e ↑i * c ↑i ^ 2 ≤ 0
    simpa [c1] using nonpos_of_mul_nonpos_right this (e1 i i.2)) (fun i => y i)
  --> v : Fin m → ℝ;  hv : A.mulVecLin v = fun i => y ↑i
  obtain ⟨c,_,k⟩ := ex v
  --> c : ℕ → ℝ;  left✝ : ∀ (i : Fin m), c ↑i = v i
  --> k : ∀ (l : ℕ) (h : l < m), ∑ a ∈ range m, c a * M l a = A.mulVecLin v ⟨l, h⟩
  exact ⟨c,fun l h => by rw [k l h,hv]⟩
lemma lehm {l m n t} {A B C d vo ra:V3} {f F T r:ℕ→V3} {g w:ℕ→ℝ} {M N Cm G:ℕ→ℕ→ℝ}
    (hp:∀ u:V3, (∀ a < t, S3 l m n (fun i j k => F a i j k*u i j k)=0) → S3 l m n (fun i j k => (ra i j k*u i j k)^2) ≤ S3 l m n fun i j k => ed A B C u u i j k+d i j k*u i j k^2)
    (hT:∀ a i j k, T a i j k=Op3 l m n A B C (f a) i j k+(d i j k+2*g a*vo i j k)*f a i j k)
    (h1:∀ a < t, ∑ b∈range (t), |∑ l∈range (t), N a l*M l b+∑ l∈range (t), N b l*M l a| < 4*∑ l∈range (t), N a l*M l a)
    (h2:∀ a < t, 0 < w a ∧ ∑ b∈range (t), |G a b+G b a| * w b < 4*G a a*w a) (g0:∀ a < t, 0 ≤ g a)
    (hr:∀ a, ∀ i < l, ∀ j < m, ∀ k < n, T a i j k=r a i j k*ra i j k+g a*vo i j k*f a i j k+∑ b∈range (t), Cm a b*F b i j k)
    (hM:∀ a b, M a b=S3 l m n fun i j k => F a i j k*f b i j k)
    (hG:∀ a b, G a b=S3 l m n (fun i j k => T a i j k*f b i j k)-S3 l m n (fun i j k => r a i j k*r b i j k)-if a=b then g a else 0) (u:V3) :
    0 ≤ S3 l m n (fun i j k => ed A B C u u i j k+d i j k*u i j k^2)+∑ a∈range (t), g a*S3 l m n (fun i j k => vo i j k*f a i j k*u i j k)^2 := by
  let ip (u v:V3) := S3 l m n fun i j k => u i j k*v i j k
  obtain ⟨c,hc⟩ := solve h1 fun a => ip (F a) u
  --> c : ℕ → ℝ;  hc : ∀ l < t, ∑ a ∈ range t, c a * M l a = ip (F l) u
  let L (f:ℕ→V3) : V3 := fun i j k => ∑ a∈range (t), c a*f a i j k
  have L1 (f v) : ip (L f) v=∑ a∈range (t), c a*ip (f a) v := by simp only [ip,L,sum_mul,mul_assoc,S3sum,S3mul]
  have L2 (f v) : ip v (L f)=∑ a∈range (t), c a*ip v (f a) := by simpa only [ip,mul_comm] using L1 f v
  let x : V3 := fun i j k => u i j k-L f i j k
  have xe (v) : ip v x=ip v u-ip v (L f) := by simp only [ip,x,mul_sub,S3sub]
  have z (a) (h:a < t) : ip (F a) x=0 := by rw [xe,L2,← hc a h]; /-> ⊢ ∑ a_1 ∈ range t, c a_1 * M a a_1 - ∑ a_1 ∈ range t, c a_1 * ip (F a) (f a_1) = 0 -/ simp only [hM,ip,sub_self]
  let y (a v) := S3 l m n fun i j k => vo i j k*f a i j k*(v:V3) i j k
  let Q (u v:V3) := S3 l m n fun i j k => ed A B C u v i j k+d i j k*(u i j k*v i j k)
  have q1 (a v) : Q (f a) v=ip (T a) v-2*g a*y a v := by
    simp only [Q,S3add,← sbp3]; simp only [ip,y,← S3mul,← S3add,← S3sub,hT]; congr; ext; /-> ⊢ Op3 l m n A B C (f a) x✝² x✝¹ x✝ * v x✝² x✝¹ x✝ + d x✝² x✝¹ x✝ * (f a x✝² x✝¹ x✝ * v x✝² x✝¹ x✝) = (Op3 l m n A B C (f a) x✝² x✝¹ x✝ + (d x✝² x✝¹ x✝ + 2 * g a * vo x✝² x✝¹ x✝) * f a x✝² x✝¹ x✝) * v x✝² x✝¹ x✝ - 2 * g a * (vo x✝² x✝¹ x✝ * f a x✝² x✝¹ x✝ * v x✝² x✝¹ x✝) -/ ring
  have q2 (v) : Q (L f) v=∑ a∈range (t), c a*Q (f a) v := by
    have (f:ℕ→ℕ→ℝ) (i) : dl (fun i => ∑ a∈range (t), c a*f a i) i=∑ a∈range (t), c a*dl (f a) i := by simp [dl,pr,mul_sub]
    simp only [Q,← S3mul,← S3sum,ed,L,this,sum_mul,mul_sum,← sum_add_distrib]; congr! 5; /-> a✝ : x✝ ∈ range t  ⊢ (long) -/ ring
  have q3 : Q u u=Q x x+2*Q (L f) x+Q (L f) (L f) := by
    have (f g:ℕ→ℝ) (i) : dl (fun i => f i-g i) i=dl f i-dl g i := by simp only [dl,pr]; /-> ⊢ (f i - g i - if i = 0 then 0 else f (i - 1) - g (i - 1)) = (f i - if i = 0 then 0 else f (i - 1)) - (g i - if i = 0 then 0 else g (i - 1)) -/ split_ifs <;> ring
    simp only [Q,← S3mul,← S3add,ed,x,this]; congr; ext; ring
  let X : V3 := fun i j k => ra i j k*x i j k
  have q4 (a) : ip (T a) x=ip (r a) X+g a*y a x := by
    have : ∑ b∈range (t), Cm a b*ip (F b) x=0 := sum_eq_zero fun b h => by rw [z b (mem_range.1 h),mul_zero]
    rw [← add_zero (_+_),← this]; simp only [ip,y,← S3mul,← S3sum,← S3add]
    --> ⊢ (S3 l m n fun i j k => T a i j k * x i j k) = S3 l m n fun i j k => r a i j k * X i j k + g a * (vo i j k * f a i j k * x i j k) + ∑ a_1 ∈ range t, Cm a a_1 * (F a_1 i j k * x i j k)
    exact S3eq fun i p j q k s => by simp only [hr a i p j q k s,X,← mul_assoc,← sum_mul]; /-> i : ℕ;  p : i < l;  j : ℕ;  q : j < m;  k : ℕ;  s : k < n  ⊢ (r a i j k * ra i j k + g a * vo i j k * f a i j k + ∑ b ∈ range t, Cm a b * F b i j k) * x i j k = r a i j k * ra i j k * x i j k + g a * vo i j k * f a i j k * x i j k + (∑ i_1 ∈ range t, Cm a i_1 * F i_1 i j k) * x i j k -/ ring
  have q5 : 0 ≤ Q x x+2*ip (L r) X+ip (L r) (L r) := by
    have a := hp x z
    --> a : (S3 l m n fun i j k => (ra i j k * x i j k) ^ 2) ≤ S3 l m n fun i j k => ed A B C x x i j k + d i j k * x i j k ^ 2
    have b : 0 ≤ ip (fun i j k => X i j k+L r i j k) (fun i j k => X i j k+L r i j k) := sum_nonneg fun _ _ => sum_nonneg fun _ _ => sum_nonneg fun _ _ => mul_self_nonneg _
    simp only [ip,add_mul_self_eq,S3add,mul_assoc (2:ℝ),S3mul,mul_comm (X _ _ _) (L _ _ _ _)] at b ⊢
    --> b : 0 ≤ ((S3 l m n fun i j k => X i j k * X i j k) + 2 * S3 l m n fun i j k => L r i j k * X i j k) + S3 l m n fun i j k => L r i j k * L r i j k
    --> ⊢ 0 ≤ (Q x x + 2 * S3 l m n fun i j k => L r i j k * X i j k) + S3 l m n fun i j k => L r i j k * L r i j k
    simp only [sq] at a; simp only [Q,X] at b ⊢; linarith
  obtain ⟨e,e1,e2⟩ := ddom h2 c
  --> e : ℕ → ℝ;  e1 : ∀ a < t, 0 < e a
  --> e2 : ∑ a ∈ range t, e a * c a ^ 2 ≤ ∑ a ∈ range t, ∑ b ∈ range t, c a * c b * G a b
  have q6 : 0 ≤ ∑ a∈range (t), (2*(c a*Q (f a) x)+c a*Q (f a) (L f)-2*(c a*ip (r a) X)-c a*ip (r a) (L r)+g a*y a u^2) := by
    refine (sum_nonneg fun a h => mul_nonneg (e1 a (mem_range.1 h)).le (sq_nonneg _)).trans (e2.trans (sle fun a h => ?_))
    --> a : ℕ;  h : a < t  ⊢ ∑ b ∈ range t, c a * c b * G a b ≤ … + g a * y a u ^ 2
    have : ∑ b∈range (t), c b*G a b=ip (T a) (L f)-ip (r a) (L r)-c a*g a := by simp only [L2]; /-> ⊢ ∑ b ∈ range t, c b * G a b = ∑ a_1 ∈ range t, c a_1 * ip (T a) (f a_1) - ∑ a_1 ∈ range t, c a_1 * ip (r a) (r a_1) - c a * g a -/ simp [hG,mul_sub,h,ip]
    simp only [mul_assoc,← mul_sum,this,q1,q4,show y a x=y a u-y a (L f) from xe _]
    --> ⊢ c a * (ip (T a) (L f) - ip (r a) (L r) - c a * g a) ≤ 2 * (c a * (ip (r a) X + g a * (y a u - y a (L f)) - 2 * (g a * (y a u - y a (L f))))) + c a * (ip (T a) (L f) - 2 * (g a * y a (L f))) - 2 * (c a * ip (r a) X) - c a * ip (r a) (L r) + g a * y a u ^ 2
    nlinarith only [mul_nonneg (g0 a h) (sq_nonneg (y a u-c a))]
  simp only [sum_add_distrib,sum_sub_distrib,← mul_sum,← q2,← L1] at q6
  --> q6 : 0 ≤ 2 * Q (L f) x + Q (L f) (L f) - 2 * ip (L r) X - ip (L r) (L r) + ∑ x ∈ range t, g x * y x u ^ 2
  simp only [sq (u _ _ _)]
  --> ⊢ 0 ≤ (S3 l m n fun i j k => ed A B C u u i j k + d i j k * (u i j k * u i j k)) + …
  show 0 ≤ Q u u+∑ a∈range (t), g a*y a u^2
  linarith
end P
end
end
section
open MeasureTheory Finset Real Filter Topology
set_option maxHeartbeats 1000000
noncomputable section
namespace P
variable (h:Facts)
include h
lemma F0 : type_of% (h.1) := h.1
lemma F1 : type_of% (h.2.1) := h.2.1
lemma F2 : type_of% (h.2.2.1) := h.2.2.1
lemma F3 : type_of% (h.2.2.2.1) := h.2.2.2.1
lemma F4 : type_of% (h.2.2.2.2.1) := h.2.2.2.2.1
lemma F5 : type_of% (h.2.2.2.2.2.1) := h.2.2.2.2.2.1
lemma F6 : type_of% (h.2.2.2.2.2.2.1) := h.2.2.2.2.2.2.1
lemma F7 : type_of% (h.2.2.2.2.2.2.2.1) := h.2.2.2.2.2.2.2.1
lemma F8 : type_of% (h.2.2.2.2.2.2.2.2.1) := h.2.2.2.2.2.2.2.2.1
lemma F9 : type_of% (h.2.2.2.2.2.2.2.2.2.1) := h.2.2.2.2.2.2.2.2.2.1
lemma F10 : type_of% (h.2.2.2.2.2.2.2.2.2.2.1) := h.2.2.2.2.2.2.2.2.2.2.1
lemma F11 : type_of% (h.2.2.2.2.2.2.2.2.2.2.2.1) := h.2.2.2.2.2.2.2.2.2.2.2.1
lemma F12 : type_of% (h.2.2.2.2.2.2.2.2.2.2.2.2.1) := h.2.2.2.2.2.2.2.2.2.2.2.2.1
lemma F13 : type_of% (h.2.2.2.2.2.2.2.2.2.2.2.2.2.1) := h.2.2.2.2.2.2.2.2.2.2.2.2.2.1
lemma F14 : type_of% (h.2.2.2.2.2.2.2.2.2.2.2.2.2.2.1) := h.2.2.2.2.2.2.2.2.2.2.2.2.2.2.1
lemma F15 : type_of% (h.2.2.2.2.2.2.2.2.2.2.2.2.2.2.2.1) := h.2.2.2.2.2.2.2.2.2.2.2.2.2.2.2.1
lemma F16 : type_of% (h.2.2.2.2.2.2.2.2.2.2.2.2.2.2.2.2.1) := h.2.2.2.2.2.2.2.2.2.2.2.2.2.2.2.2.1
end P
end
end
section
open MeasureTheory Finset Real Filter Topology
set_option maxHeartbeats 1000000
noncomputable section
namespace P
abbrev Iv := ℝ×ℝ
def av (I:Iv) (f:ℝ→ℝ) := ∫ t in (0:ℝ)..1, f (I.1+(I.2-I.1)*t)
@[fun_prop] lemma avc {α:Type} [TopologicalSpace α] (I) {f:α→ℝ→ℝ} (h:Continuous fun p:α×ℝ => f p.1 p.2) : Continuous fun a => av I (f a) :=
  intervalIntegral.continuous_parametric_intervalIntegral_of_continuous' (f:=fun a t => f a (I.1+(I.2-I.1)*t)) (h.comp (f:=fun p:α×ℝ => (p.1,I.1+(I.2-I.1)*p.2)) (by fun_prop)) _ _
section
variable {I J K:Iv} {f g:ℝ→ℝ}
lemma avi (h:Continuous f) : IntervalIntegrable (fun t => f (I.1+(I.2-I.1)*t)) volume 0 1 := Continuous.intervalIntegrable (by fun_prop) _ _
lemma ava (h:Continuous f) (k:Continuous g) : av I (fun x => f x+g x)=av I f+av I g := intervalIntegral.integral_add (avi h) (avi k)
lemma avs (h:Continuous f) (k:Continuous g) : av I (fun x => f x-g x)=av I f-av I g := intervalIntegral.integral_sub (avi h) (avi k)
lemma avm (c:ℝ) : av I (fun x => c*f x)=c*av I f := intervalIntegral.integral_const_mul _ _
lemma avr (c:ℝ) : av I (fun x => f x*c)=av I f*c := intervalIntegral.integral_mul_const _ _
lemma avk (c:ℝ) : av I (fun _ => c)=c := by simp [av]
macro "avn" l:(Lean.Parser.Tactic.location)? : tactic => `(tactic| simp (disch:=fun_prop) only [avk,ava,avs,avm,avr] $[$l]?)
lemma avle (p:I.1 < I.2) (l:∀ x∈Set.Icc I.1 I.2, f x ≤ g x) (h:Continuous f := by fun_prop) (k:Continuous g := by fun_prop) : av I f ≤ av I g :=
  intervalIntegral.integral_mono_on zero_le_one (avi h) (avi k) fun t ⟨a,b⟩ => l _ ⟨by nlinarith,by nlinarith⟩
lemma ave (I:Iv) (f) : (I.2-I.1)*av I f=∫ x in I.1..I.2, f x := by simp [av,-mul_eq_mul_left_iff]
lemma avd (I:Iv) (d:∀ x, HasDerivAt f (g x) x) (k:Continuous g) : (I.2-I.1)*av I g=f I.2-f I.1 := by
  rw [ave]; /-> ⊢ ∫ (x : ℝ) in I.1..I.2, g x = f I.2 - f I.1 -/ exact intervalIntegral.integral_eq_sub_of_hasDerivAt (fun x _ => d x) (k.intervalIntegrable _ _)
lemma avx (I J) (f:ℝ→ℝ→ℝ) (h:Continuous fun p:ℝ×ℝ => f p.1 p.2 := by fun_prop) : av I (fun x => av J fun y => f x y)=av J fun y => av I fun x => f x y := by
  simp only [av,intervalIntegral.integral_of_le zero_le_one,← integral_Icc_eq_integral_Ioc]
  --> ⊢ ∫ (t : ℝ) in Set.Icc 0 1, ∫ (t_1 : ℝ) in Set.Icc 0 1, f (I.1 + (I.2 - I.1) * t) (J.1 + (J.2 - J.1) * t_1) ∂volume ∂volume = ∫ (t : ℝ) in Set.Icc 0 1, ∫ (t_1 : ℝ) in Set.Icc 0 1, f (I.1 + (I.2 - I.1) * t_1) (J.1 + (J.2 - J.1) * t) ∂volume ∂volume
  apply integral_integral_swap; rw [Measure.prod_restrict]
  --> ⊢ Integrable (Function.uncurry fun x y => f (I.1 + (I.2 - I.1) * x) (J.1 + (J.2 - J.1) * y)) ((volume.prod volume).restrict (Set.Icc 0 1 ×ˢ Set.Icc 0 1))
  exact ContinuousOn.integrableOn_compact (isCompact_Icc.prod isCompact_Icc) (Continuous.continuousOn (by unfold Function.uncurry; /-> ⊢ Continuous fun a => (fun x y => f (I.1 + (I.2 - I.1) * x) (J.1 + (J.2 - J.1) * y)) a.1 a.2 -/ fun_prop))
lemma avj (p:I.1 < I.2) (f:ℝ→ℝ) (h:Continuous f := by fun_prop) : av I f^2 ≤ av I fun x => f x^2 := by
  have := avle p (f:=fun x => 2*av I f*f x-av I f^2) (g:=fun x => f x^2) fun x _ => by nlinarith [sq_nonneg (f x-av I f)]
  --> this : (av I fun x => 2 * av I f * f x - av I f ^ 2) ≤ av I fun x => f x ^ 2
  avn at this; /-> this : 2 * av I f * av I f - av I f ^ 2 ≤ av I fun x => f x ^ 2 -/ linarith
lemma avo (h:∀ x, f (I.1+I.2-x)= -g x) : av I f= -av I g := by
  have := intervalIntegral.integral_comp_sub_left (a:=0) (b:=1) (fun t => f (I.1+(I.2-I.1)*t)) 1
  --> this : ∫ (x : ℝ) in 0..1, f (I.1 + (I.2 - I.1) * (1 - x)) = ∫ (x : ℝ) in 1 - 1..1 - 0, f (I.1 + (I.2 - I.1) * x)
  rw [sub_self,sub_zero] at this
  --> this : ∫ (x : ℝ) in 0..1, f (I.1 + (I.2 - I.1) * (1 - x)) = ∫ (x : ℝ) in 0..1, f (I.1 + (I.2 - I.1) * x)
  rw [av,← this,av,← intervalIntegral.integral_neg]; congr; ext t; rw [← h]; congr 1; /-> t : ℝ  ⊢ I.1 + (I.2 - I.1) * (1 - t) = I.1 + I.2 - (I.1 + (I.2 - I.1) * t) -/ ring
lemma av1 : av I (fun x => x-(I.1+I.2)/2)=0 := by
  have := avo (I:=I) (f:=fun x => x-(I.1+I.2)/2) (g:=fun x => x-(I.1+I.2)/2) fun x => by ring
  --> this : (av I fun x => x - (I.1 + I.2) / 2) = -av I fun x => x - (I.1 + I.2) / 2
  linarith
lemma av2 : av I (fun x => (x-(I.1+I.2)/2)^2)=((I.2-I.1)/2)^2/3 := by
  have (t:ℝ) : (I.1+(I.2-I.1)*t-(I.1+I.2)/2)^2=(I.2-I.1)^2*(t-1/2)^2 := by ring
  simp only [av,this,intervalIntegral.integral_const_mul,intervalIntegral.integral_comp_sub_right (fun t:ℝ => t^2),integral_pow]; /-> ⊢ (I.2 - I.1) ^ 2 * (((1 - 1 / 2) ^ (2 + 1) - (0 - 1 / 2) ^ (2 + 1)) / (↑2 + 1)) = ((I.2 - I.1) / 2) ^ 2 / 3 -/ ring
def va (I:Iv) (f:ℝ→ℝ) := av I (fun x => f x^2)-av I f^2
lemma vae (h:Continuous f) : va I f=av I fun x => (f x-av I f)^2 := by simp only [sub_sq,va]; avn; /-> ⊢ (av I fun x => f x ^ 2) - av I f ^ 2 = (av I fun x => f x ^ 2) - 2 * av I f * av I f + av I f ^ 2 -/ ring
lemma vaj (p:I.1 < I.2) (q:J.1 < J.2) (f:ℝ→ℝ→ℝ) (h:Continuous fun p:ℝ×ℝ => f p.1 p.2 := by fun_prop) : va I (fun x => av J fun y => f x y) ≤ av J fun y => va I fun x => f x y := by
  simp (disch:=fun_prop) only [vae]; rw [avx J I _]; refine avle p fun x _ => ?_
  --> x : ℝ;  x✝ : x ∈ Set.Icc I.1 I.2
  --> ⊢ ((av J fun y => f x y) - av I fun x => av J fun y => f x y) ^ 2 ≤ av J fun x_1 => (f x x_1 - av I fun x => f x x_1) ^ 2
  rw [avx I J f,← avs (by fun_prop) (by fun_prop)]; /-> ⊢ (av J fun x_1 => f x x_1 - av I fun x => f x x_1) ^ 2 ≤ av J fun x_1 => (f x x_1 - av I fun x => f x x_1) ^ 2 -/ exact avj q _
lemma poin (p:I.1 < I.2) (d:∀ x, HasDerivAt f (g x) x) (c:Continuous g) : va I f ≤ (I.2-I.1)^2/9.8596*av I fun x => g x^2 := by
  have fc : Continuous f := continuous_iff_continuousAt.2 fun x => (d x).continuousAt
  have h := sub_pos.2 p
  --> h : 0 < I.2 - I.1
  rw [vae fc]
  --> ⊢ (av I fun x => (f x - av I f) ^ 2) ≤ (I.2 - I.1) ^ 2 / 9.8596 * av I fun x => g x ^ 2
  let v (x) := f x-av I f
  let V (x) := ∫ y in I.1..x, v y
  have vc : Continuous v := by fun_prop
  have dV (x) : HasDerivAt V (v x) x := (vc.integral_hasStrictDerivAt _ x).hasDerivAt
  obtain ⟨k,k0,hk⟩ : ∃ k:ℝ, 0 < k ∧ k*(I.2-I.1)=3.14 := ⟨3.14/(I.2-I.1),by positivity,by field_simp⟩
  let T (x) := tan (k*(x-(I.1+I.2)/2))
  have dT (x) (hx:x∈Set.Icc I.1 I.2) : HasDerivAt T (k*(1+T x^2)) x := by
    have : 0 < cos (k*(x-(I.1+I.2)/2)) := cos_pos_of_mem_Ioo ⟨by nlinarith [pi_gt_d2,hx.1],by nlinarith [pi_gt_d2,hx.2]⟩
    refine ((hasDerivAt_tan this.ne').comp x (((hasDerivAt_id' x).sub_const _).const_mul k)).congr_deriv ?_
    --> ⊢ 1 / cos (k * (x - (I.1 + I.2) / 2)) ^ 2 * (k * 1) = k * (1 + T x ^ 2)
    rw [← inv_one_add_tan_sq this.ne']; /-> ⊢ 1 / (1 + tan (k * (x - (I.1 + I.2) / 2)) ^ 2)⁻¹ * (k * 1) = k * (1 + T x ^ 2) -/ simp [T,mul_comm]
  have D (x hx) := (((dV x).fun_mul ((d x).sub_const (av I f))).const_mul (-2*k^2)).fun_sub (((dT x hx).fun_mul ((dV x).fun_mul (dV x))).const_mul (k^3))
  --> D : ∀ x ∈ Set.Icc I.1 I.2, HasDerivAt (fun i => -2 * k ^ 2 * (V i * (f i - av I f)) - k ^ 3 * (T i * (V i * V i))) (-2 * k ^ 2 * (v x * (f x - av I f) + V x * g x) - k ^ 3 * (k * (1 + T x ^ 2) * (V x * V x) + T x * (v x * V x + V x * v x))) x
  have := intervalIntegral.sub_le_integral_of_hasDeriv_right_of_le (φ:=fun x => g x^2-k^2*v x^2) p.le (fun x hx => (D x hx).continuousAt.continuousWithinAt) (fun x hx => (D x (Set.Ioo_subset_Icc_self hx)).hasDerivWithinAt) (Continuous.integrableOn_Icc (by fun_prop)) fun x _ => by
    --> x : ℝ;  x✝ : x ∈ Set.Ioo I.1 I.2
    --> ⊢ -2 * k ^ 2 * (v x * (f x - av I f) + V x * g x) - k ^ 3 * (k * (1 + T x ^ 2) * (V x * V x) + T x * (v x * V x + V x * v x)) ≤ g x ^ 2 - k ^ 2 * v x ^ 2
    rw [show f x-av I f=v x from rfl]; /-> ⊢ -2 * k ^ 2 * (v x * v x + V x * g x) - … ≤ g x ^ 2 - k ^ 2 * v x ^ 2 -/ nlinarith only [sq_nonneg (g x+k^2*V x),sq_nonneg (k*(v x+k*T x*V x))]
  --> this : -2 * k ^ 2 * (V I.2 * (f I.2 - av I f)) - k ^ 3 * (T I.2 * (V I.2 * V I.2)) - (-2 * k ^ 2 * (V I.1 * (f I.1 - av I f)) - k ^ 3 * (T I.1 * (V I.1 * V I.1))) ≤ ∫ (y : ℝ) in I.1..I.2, g y ^ 2 - k ^ 2 * v y ^ 2
  have a : V I.1=0 := by simp [V]
  have b : V I.2=0 := by simp only [V,← ave,v]; avn; /-> ⊢ (I.2 - I.1) * (av I f - av I f) = 0 -/ simp
  simp only [a,b,← ave,mul_zero,zero_mul,sub_self,v] at this; avn at this
  --> this : 0 ≤ (I.2 - I.1) * ((av I fun x => g x ^ 2) - k ^ 2 * av I fun x => (f x - av I f) ^ 2)
  have := mul_nonneg h.le this
  --> this : 0 ≤ (I.2 - I.1) * ((I.2 - I.1) * ((av I fun x => g x ^ 2) - k ^ 2 * av I fun x => (f x - av I f) ^ 2))
  have k2 : (k*(I.2-I.1))^2=9.8596 := by rw [hk]; /-> ⊢ 3.14 ^ 2 = 9.8596 -/ norm_num
  rw [div_mul_eq_mul_div,le_div_iff₀ (by norm_num),← k2]; /-> ⊢ (av I fun x => (f x - av I f) ^ 2) * (k * (I.2 - I.1)) ^ 2 ≤ (I.2 - I.1) ^ 2 * av I fun x => g x ^ 2 -/ linarith
lemma face (p:I.1 < I.2) (d:∀ x, HasDerivAt f (g x) x) (c:Continuous g) (a b:ℝ) : 2*a*(av I f-f I.1)+2*b*(f I.2-av I f)-(a^2+b^2) ≤ (I.2-I.1)^2/2*av I fun x => g x^2 := by
  have fc : Continuous f := continuous_iff_continuousAt.2 fun x => (d x).continuousAt
  have h := sub_pos.2 p
  --> h : 0 < I.2 - I.1
  have A := avd I (fun x => ((((hasDerivAt_id' x).const_sub I.2).const_mul a).fun_add (((hasDerivAt_id' x).sub_const I.1).const_mul b)).fun_mul (d x)) (by fun_prop)
  --> A : ((I.2 - I.1) * av I fun x => (a * -1 + b * 1) * f x + (a * (I.2 - x) + b * (x - I.1)) * g x) = (a * (I.2 - I.2) + b * (I.2 - I.1)) * f I.2 - (a * (I.2 - I.1) + b * (I.1 - I.1)) * f I.1
  have B := avle p (f:=fun x => 2*(I.2-I.1)*((a*(I.2-x)+b*(x-I.1))*g x)+2*(a^2-b^2)*(x-(I.1+I.2)/2)-(I.2-I.1)*(a^2+b^2)) (g:=fun x => (I.2-I.1)^3/2*g x^2) fun x hx => by
    --> x : ℝ;  hx : x ∈ Set.Icc I.1 I.2
    --> ⊢ 2 * (I.2 - I.1) * ((a * (I.2 - x) + b * (x - I.1)) * g x) + 2 * (a ^ 2 - b ^ 2) * (x - (I.1 + I.2) / 2) - (I.2 - I.1) * (a ^ 2 + b ^ 2) ≤ (I.2 - I.1) ^ 3 / 2 * g x ^ 2
    linarith [mul_nonneg (sub_nonneg.2 hx.1) (sq_nonneg ((I.2-I.1)*g x-2*b)),mul_nonneg (sub_nonneg.2 hx.2) (sq_nonneg ((I.2-I.1)*g x-2*a))]
  --> B : (av I fun x => 2 * (I.2 - I.1) * ((a * (I.2 - x) + b * (x - I.1)) * g x) + 2 * (a ^ 2 - b ^ 2) * (x - (I.1 + I.2) / 2) - (I.2 - I.1) * (a ^ 2 + b ^ 2)) ≤ av I fun x => (I.2 - I.1) ^ 3 / 2 * g x ^ 2
  simp (disch:=fun_prop) only [↓av1,avk,ava,avs,avm] at A B
  --> A : (I.2 - I.1) * ((a * -1 + b * 1) * av I f + av I fun x => …) = …
  --> B : (2 * (I.2 - I.1) * av I fun x => (a * (I.2 - x) + b * (x - I.1)) * g x) + 2 * (a ^ 2 - b ^ 2) * 0 - (I.2 - I.1) * (a ^ 2 + b ^ 2) ≤ (I.2 - I.1) ^ 3 / 2 * av I fun x => g x ^ 2
  apply le_of_mul_le_mul_left _ h; /-> ⊢ (I.2 - I.1) * (… - (a ^ 2 + b ^ 2)) ≤ (I.2 - I.1) * ((I.2 - I.1) ^ 2 / 2 * av I fun x => g x ^ 2) -/ linarith
def A3 (I J K:Iv) (u:ℝ→ℝ→ℝ→ℝ) := av I fun x => av J fun y => av K fun z => u x y z
abbrev C3 (u:ℝ→ℝ→ℝ→ℝ) := Continuous fun p:ℝ×ℝ×ℝ => u p.1 p.2.1 p.2.2
lemma A3r (I J K) (u:ℝ→ℝ→ℝ→ℝ) (h:Continuous fun p:ℝ×ℝ×ℝ => u p.1 p.2.1 p.2.2 := by fun_prop) : A3 I J K u=A3 J K I fun y z x => u x y z := by
  unfold A3; rw [avx I J _]; congr; ext y; /-> y : ℝ  ⊢ (av I fun x => av K fun z => u x y z) = av K fun y_1 => av I fun z => (fun y z x => u x y z) y y_1 z -/ exact avx _ _ _
lemma cdir (p:I.1 < I.2) (q:J.1 < J.2) (r:K.1 < K.2) {u w:ℝ→ℝ→ℝ→ℝ} (d:∀ x y z, HasDerivAt (fun z => u x y z) (w x y z) z) {L} (l:0 ≤ L) (k:0 < Numerics.kap L (K.2-K.1))
    (hu:Continuous fun p:ℝ×ℝ×ℝ => u p.1 p.2.1 p.2.2 := by fun_prop) (hw:Continuous fun p:ℝ×ℝ×ℝ => w p.1 p.2.1 p.2.2 := by fun_prop) :
    L*av I (fun x => av J fun y => va K fun z => u x y z)+((A3 I J K u-av I fun x => av J fun y => u x y K.1)^2+((av I fun x => av J fun y => u x y K.2)-A3 I J K u)^2)/Numerics.res L (K.2-K.1)/(K.2-K.1) ≤ 0.4998*A3 I J K fun x y z => w x y z^2 := by
  have A := avle p (fun x _ => avle q (fun y _ => poin r (d x y) (by fun_prop)) (by unfold va; fun_prop)) (by unfold va; /-> ⊢ Continuous fun x => av J fun y => (av K fun x_1 => (fun z => u x y z) x_1 ^ 2) - (av K fun z => u x y z) ^ 2 -/ fun_prop)
  --> A : (av I fun x => av J fun y => va K fun z => u x y z) ≤ av I fun x => av J fun y => (K.2 - K.1) ^ 2 / 9.8596 * av K fun x_1 => w x y x_1 ^ 2
  have B (a b) := avle p fun x _ => avle q fun y _ => face r (d x y) (by fun_prop) a b
  --> B : ∀ (a b : ℝ), (av I fun x => av J fun y => 2 * a * ((av K fun z => u x y z) - u x y K.1) + 2 * b * (u x y K.2 - av K fun z => u x y z) - (a ^ 2 + b ^ 2)) ≤ av I fun x => av J fun y => (K.2 - K.1) ^ 2 / 2 * av K fun x_1 => w x y x_1 ^ 2
  avn at A B
  --> A : … ≤ (K.2 - K.1) ^ 2 / 9.8596 * av I fun x => av J fun x_1 => av K fun x_2 => w x x_1 x_2 ^ 2
  --> B : ∀ (a b : ℝ), 2 * a * ((av I fun x => av J fun x_1 => av K fun z => u x x_1 z) - av I fun x => av J fun x_1 => u x x_1 K.1) + 2 * b * ((av I fun x => av J fun x_1 => u x x_1 K.2) - av I fun x => av J fun x_1 => av K fun z => u x x_1 z) - (a ^ 2 + b ^ 2) ≤ (K.2 - K.1) ^ 2 / 2 * av I fun x => av J fun x_1 => av K fun x_2 => w x x_1 x_2 ^ 2
  simp only [A3]
  --> ⊢ … + (((av I fun x => av J fun y => av K fun z => u x y z) - …) ^ 2 + (… - av I fun x => av J fun y => av K fun z => u x y z) ^ 2) / Numerics.res L (K.2 - K.1) / (K.2 - K.1) ≤ 0.4998 * av I fun x => av J fun y => av K fun z => w x y z ^ 2
  generalize (av I fun x => av J fun y => av K fun z => w x y z^2)=T at *
  --> T : ℝ;  A : (av I fun x => av J fun y => va K fun z => u x y z) ≤ (K.2 - K.1) ^ 2 / 9.8596 * T
  --> B : ∀ (a b : ℝ), … ≤ (K.2 - K.1) ^ 2 / 2 * T  ⊢ … ≤ 0.4998 * T
  generalize (av I fun x => av J fun y => av K fun z => u x y z)=m at *
  --> m : ℝ;  B : ∀ (a b : ℝ), 2 * a * (m - …) + 2 * b * (… - m) - (a ^ 2 + b ^ 2) ≤ (K.2 - K.1) ^ 2 / 2 * T
  --> ⊢ … + ((m - …) ^ 2 + (… - m) ^ 2) / Numerics.res L (K.2 - K.1) / (K.2 - K.1) ≤ 0.4998 * T
  generalize (m-av I fun x => av J fun y => u x y K.1)=a at *
  --> a : ℝ;  B : ∀ (a_1 b : ℝ), 2 * a_1 * a + … - (a_1 ^ 2 + b ^ 2) ≤ (K.2 - K.1) ^ 2 / 2 * T
  --> ⊢ … + (a ^ 2 + …) / Numerics.res L (K.2 - K.1) / (K.2 - K.1) ≤ 0.4998 * T
  generalize (av I fun x => av J fun y => u x y K.2)-m=b at *
  --> b : ℝ;  B : ∀ (a_1 b_1 : ℝ), 2 * a_1 * a + 2 * b_1 * b - (a_1 ^ 2 + b_1 ^ 2) ≤ (K.2 - K.1) ^ 2 / 2 * T
  --> ⊢ … + (a ^ 2 + b ^ 2) / Numerics.res L (K.2 - K.1) / (K.2 - K.1) ≤ 0.4998 * T
  have h := sub_pos.2 r
  --> h : 0 < K.2 - K.1
  have : (a^2+b^2)/Numerics.res L (K.2-K.1)/(K.2-K.1) ≤ Numerics.kap L (K.2-K.1)*T := by unfold Numerics.res; field_simp; /-> ⊢ (a ^ 2 + b ^ 2) * 2 ≤ (K.2 - K.1) ^ 2 * T -/ linarith [B a b]
  unfold Numerics.kap at this; /-> this : … ≤ (0.4998 - L * (K.2 - K.1) * (K.2 - K.1) / 9.8596) * T -/ linear_combination this+mul_le_mul_of_nonneg_left A l
def pt (x y z:ℝ) : Space := x•ev 0+y•ev 1+z•ev 2
@[simp] lemma pt0 (x y z) : pt x y z 0=x := by simp [pt,ev]
@[simp] lemma pt1 (x y z) : pt x y z 1=y := by simp [pt,ev]
@[simp] lemma pt2 (x y z) : pt x y z 2=z := by simp [pt,ev]
lemma pte (x:Space) : pt (x 0) (x 1) (x 2)=x := by ext k; fin_cases k <;> simp
@[fun_prop] lemma ptc {α:Type} [TopologicalSpace α] {x y z:α→ℝ} (_:Continuous x) (_:Continuous y) (_:Continuous z) : Continuous fun a => pt (x a) (y a) (z a) := by unfold pt; fun_prop
def E3 (I J K:Iv) (u:Space→ℝ) := A3 I J K fun x y z => u (pt x y z)
def pd (u:Space→ℝ) (k:Fin 3) (x:Space) := fderiv ℝ u x (ev k)
lemma Sm.pc {u} (h:Sm u) (k) : Continuous (pd u k) := (h.df _).c
lemma Sm.p0 {u:Space→ℝ} (h:Sm u) (y z x) : HasDerivAt (fun x => u (pt x y z)) (pd u 0 (pt x y z)) x :=
  (h.at _).comp_hasDerivAt x (by simpa [pt] using (hasDerivAt_id' x).smul_const (ev 0))
lemma Sm.p1 {u:Space→ℝ} (h:Sm u) (z x y) : HasDerivAt (fun y => u (pt x y z)) (pd u 1 (pt x y z)) y :=
  (h.at _).comp_hasDerivAt y (by simpa [pt] using (hasDerivAt_id' y).smul_const (ev 1))
lemma Sm.p2 {u:Space→ℝ} (h:Sm u) (x y z) : HasDerivAt (fun z => u (pt x y z)) (pd u 2 (pt x y z)) z :=
  (h.at _).comp_hasDerivAt z (by unfold pt; /-> ⊢ HasDerivAt (fun z => x • ev 0 + y • ev 1 + z • ev 2) (ev 2) z -/ simpa using (hasDerivAt_id' z).smul_const (ev 2))
def fl (K:Iv) (L m:ℝ) (f:ℝ→ℝ) := ((m-f K.1)^2+(f K.2-m)^2)/Numerics.res L (K.2-K.1)
lemma ckin (p:I.1 < I.2) (q:J.1 < J.2) (r:K.1 < K.2) {u} (h:Sm u) {L} (l:0 ≤ L) (k:0 < Numerics.kap L (I.2-I.1) ∧ 0 < Numerics.kap L (J.2-J.1) ∧ 0 < Numerics.kap L (K.2-K.1)) :
    L*(E3 I J K (fun x => u x^2)-E3 I J K u^2)+fl I L (E3 I J K u) (fun x => av J fun y => av K fun z => u (pt x y z))/(I.2-I.1)+fl J L (E3 I J K u) (fun y => av K fun z => av I fun x => u (pt x y z))/(J.2-J.1)+fl K L (E3 I J K u) (fun z => av I fun x => av J fun y => u (pt x y z))/(K.2-K.1) ≤ 0.4998*E3 I J K (g2 u) := by
  have c := h.cs.c; have c0 := h.pc 0; have c1 := h.pc 1; have c2 := h.pc 2
  --> c : Continuous u;  c0 : Continuous (pd u 0);  c1 : Continuous (pd u 1);  c2 : Continuous (pd u 2)
  have A := cdir q r p h.p0 l k.1
  --> A : (L * av J fun x => av K fun y => va I fun z => u (pt z x y)) + (((A3 J K I fun x y z => u (pt z x y)) - av J fun x => av K fun y => u (pt I.1 x y)) ^ 2 + ((av J fun x => av K fun y => u (pt I.2 x y)) - A3 J K I fun x y z => u (pt z x y)) ^ 2) / Numerics.res L (I.2 - I.1) / (I.2 - I.1) ≤ 0.4998 * A3 J K I fun x y z => pd u 0 (pt z x y) ^ 2
  have B := cdir r p q h.p1 l k.2.1
  --> B : (L * av K fun x => av I fun y => va J fun z => u (pt y z x)) + (((A3 K I J fun x y z => u (pt y z x)) - av K fun x => av I fun y => u (pt y J.1 x)) ^ 2 + ((av K fun x => av I fun y => u (pt y J.2 x)) - A3 K I J fun x y z => u (pt y z x)) ^ 2) / Numerics.res L (J.2 - J.1) / (J.2 - J.1) ≤ 0.4998 * A3 K I J fun x y z => pd u 1 (pt y z x) ^ 2
  have C := cdir p q r h.p2 l k.2.2
  --> C : (L * av I fun x => av J fun y => va K fun z => u (pt x y z)) + (((A3 I J K fun x y z => u (pt x y z)) - av I fun x => av J fun y => u (pt x y K.1)) ^ 2 + ((av I fun x => av J fun y => u (pt x y K.2)) - A3 I J K fun x y z => u (pt x y z)) ^ 2) / Numerics.res L (K.2 - K.1) / (K.2 - K.1) ≤ 0.4998 * A3 I J K fun x y z => pd u 2 (pt x y z) ^ 2
  have rot (I J K u h) := A3r I J K u h
  --> rot : ∀ (I J K : Iv) (u : ℝ → ℝ → ℝ → ℝ), (Continuous fun p => u p.1 p.2.1 p.2.2) → A3 I J K u = A3 J K I fun y z x => u x y z
  simp (disch:=fun_prop) only [rot J K I,rot K I J] at A B
  --> A : … + (((A3 I J K fun y z x => u (pt y z x)) - …) ^ 2 + (… - A3 I J K fun y z x => u (pt y z x)) ^ 2) / Numerics.res L (I.2 - I.1) / (I.2 - I.1) ≤ 0.4998 * A3 I J K fun y z x => pd u 0 (pt y z x) ^ 2
  --> B : … + (((A3 I J K fun y z x => u (pt y z x)) - …) ^ 2 + (… - A3 I J K fun y z x => u (pt y z x)) ^ 2) / Numerics.res L (J.2 - J.1) / (J.2 - J.1) ≤ 0.4998 * A3 I J K fun y z x => pd u 1 (pt y z x) ^ 2
  clear rot
  have vx := (vaj p q fun x y => av K fun z => u (pt x y z)).trans (avle q (fun y _ => vaj p r fun x z => u (pt x y z)) (by unfold va; fun_prop) (by unfold va; /-> ⊢ Continuous fun y => av K fun y_1 => (av I fun x => (fun x => u (pt x y y_1)) x ^ 2) - (av I fun x => u (pt x y y_1)) ^ 2 -/ fun_prop))
  --> vx : (va I fun x => av J fun y => av K fun z => u (pt x y z)) ≤ av J fun y => av K fun y_1 => va I fun x => u (pt x y y_1)
  have vy := avle p (fun x _ => vaj q r fun y z => u (pt x y z)) (by unfold va; fun_prop) (by unfold va; /-> ⊢ Continuous fun x => av K fun y => (av J fun x_1 => (fun x_2 => u (pt x x_2 y)) x_1 ^ 2) - (av J fun x_1 => u (pt x x_1 y)) ^ 2 -/ fun_prop)
  --> vy : (av I fun x => va J fun x_1 => av K fun y => u (pt x x_1 y)) ≤ av I fun x => av K fun y => va J fun x_1 => u (pt x x_1 y)
  rw [avx I K _ (by unfold va; fun_prop)] at vy
  --> vy : … ≤ av K fun y => av I fun x => va J fun x_1 => u (pt x x_1 y)
  have v := mul_le_mul_of_nonneg_left (add_le_add vx vy) l
  --> v : L * ((va I fun x => av J fun y => av K fun z => u (pt x y z)) + av I fun x => va J fun x_1 => av K fun y => u (pt x x_1 y)) ≤ L * ((av J fun y => av K fun y_1 => va I fun x => u (pt x y y_1)) + av K fun y => av I fun x => va J fun x_1 => u (pt x x_1 y))
  simp only [fl,E3,A3,g2,← pd.eq_1,Fin.sum_univ_three,va] at A B C v ⊢
  --> C : (L * av I fun x => av J fun y => (av K fun x_1 => u (pt x y x_1) ^ 2) - (av K fun z => u (pt x y z)) ^ 2) + (((av I fun x => av J fun y => av K fun z => u (pt x y z)) - …) ^ 2 + (… - av I fun x => av J fun y => av K fun z => u (pt x y z)) ^ 2) / Numerics.res L (K.2 - K.1) / (K.2 - K.1) ≤ 0.4998 * av I fun x => av J fun y => av K fun z => pd u 2 (pt x y z) ^ 2
  --> A : (L * av J fun x => av K fun y => (av I fun x_1 => u (pt x_1 x y) ^ 2) - (av I fun z => u (pt z x y)) ^ 2) + (((av I fun x => av J fun y => av K fun z => u (pt x y z)) - …) ^ 2 + (… - av I fun x => av J fun y => av K fun z => u (pt x y z)) ^ 2) / Numerics.res L (I.2 - I.1) / (I.2 - I.1) ≤ 0.4998 * av I fun x => av J fun y => av K fun z => pd u 0 (pt x y z) ^ 2
  --> B : (L * av K fun x => av I fun y => (av J fun x_1 => u (pt y x_1 x) ^ 2) - (av J fun z => u (pt y z x)) ^ 2) + (((av I fun x => av J fun y => av K fun z => u (pt x y z)) - …) ^ 2 + (… - av I fun x => av J fun y => av K fun z => u (pt x y z)) ^ 2) / Numerics.res L (J.2 - J.1) / (J.2 - J.1) ≤ 0.4998 * av I fun x => av J fun y => av K fun z => pd u 1 (pt x y z) ^ 2
  --> v : L * ((av I fun x => (av J fun y => av K fun z => u (pt x y z)) ^ 2) - (av I …) ^ 2 + av I fun x => (av J fun x_1 => (av K fun y => u (pt x x_1 y)) ^ 2) - (av J …) ^ 2) ≤ L * ((av J fun y => av K fun y_1 => (av I fun x => u (pt x y y_1) ^ 2) - (av I fun x => u (pt x y y_1)) ^ 2) + av K fun y => av I fun x => (av J fun x_1 => u (pt x x_1 y) ^ 2) - (av J fun x_1 => u (pt x x_1 y)) ^ 2)
  --> ⊢ (long)
  avn at A B C v ⊢; linarith
lemma A3le (p:I.1 < I.2) (q:J.1 < J.2) (r:K.1 < K.2) (u w:ℝ→ℝ→ℝ→ℝ) (l:∀ x∈Set.Icc I.1 I.2, ∀ y∈Set.Icc J.1 J.2, ∀ z∈Set.Icc K.1 K.2, u x y z ≤ w x y z)
    (hu:Continuous fun p:ℝ×ℝ×ℝ => u p.1 p.2.1 p.2.2 := by fun_prop) (hw:Continuous fun p:ℝ×ℝ×ℝ => w p.1 p.2.1 p.2.2 := by fun_prop) : A3 I J K u ≤ A3 I J K w :=
  avle p fun x a => avle q fun y b => avle r (l x a y b)
def ind (I:Iv) (x:ℝ) : ℝ := if x∈Set.Ioc I.1 I.2 then 1 else 0
lemma cellI (p:I.1 < I.2) (q:J.1 < J.2) (r:K.1 < K.2) {u:Space→ℝ} (c:Continuous u) : HI (fun x:Space => ind I (x 0)*(ind J (x 1)*(ind K (x 2)*u x))) ((I.2-I.1)*(J.2-J.1)*(K.2-K.1)*E3 I J K u) := by
  let S (I:Iv) := Set.Ioc I.1 I.2
  have m : MeasurableSet (S I ×ˢ S J ×ˢ S K) := measurableSet_Ioc.prod (measurableSet_Ioc.prod measurableSet_Ioc)
  have sb := Set.prod_mono (Set.Ioc_subset_Icc_self (a:=J.1) (b:=J.2)) (Set.Ioc_subset_Icc_self (a:=K.1) (b:=K.2))
  --> sb : Set.Ioc J.1 J.2 ×ˢ Set.Ioc K.1 K.2 ⊆ Set.Icc J.1 J.2 ×ˢ Set.Icc K.1 K.2
  have i : IntegrableOn (fun p:ℝ×ℝ×ℝ => u (pt p.1 p.2.1 p.2.2)) (S I ×ˢ S J ×ˢ S K) :=
    (ContinuousOn.integrableOn_compact (isCompact_Icc.prod (isCompact_Icc.prod isCompact_Icc)) (by fun_prop)).mono_set (Set.prod_mono Set.Ioc_subset_Icc_self sb)
  have j (x) : ∫ p in S J ×ˢ S K, u (pt x p.1 p.2) = ∫ y in S J, ∫ z in S K, u (pt x y z) := setIntegral_prod (fun p:ℝ×ℝ => u (pt x p.1 p.2)) ((ContinuousOn.integrableOn_compact (isCompact_Icc.prod isCompact_Icc) (by fun_prop)).mono_set sb)
  have H := (((hi (i.integrable_indicator m)).comp ((MeasurableEquiv.refl ℝ).prodCongr .finTwoArrow) ((MeasurePreserving.id volume).prod (volume_preserving_finTwoArrow ℝ))).comp _ (volume_preserving_piFinSuccAbove (fun _:Fin 3 => ℝ) 0)).comp _ (EuclideanSpace.volume_preserving_symm_measurableEquiv_toLp (Fin 3))
  --> H : HI (fun x => (S I ×ˢ S J ×ˢ S K).indicator (fun p => u (pt p.1 p.2.1 p.2.2)) (((MeasurableEquiv.refl ℝ).prodCongr MeasurableEquiv.finTwoArrow) ((MeasurableEquiv.piFinSuccAbove (fun x => ℝ) 0) ((MeasurableEquiv.toLp 2 (Fin 3 → ℝ)).symm x)))) (∫ (x : ℝ × ℝ × ℝ), (S I ×ˢ S J ×ˢ S K).indicator (fun p => u (pt p.1 p.2.1 p.2.2)) x)
  refine H.cg (fun x => ?_) ?_
  --> x : WithLp 2 (Fin 3 → ℝ)
  --> ⊢ … = (S I ×ˢ S J ×ˢ S K).indicator (fun p => u (pt p.1 p.2.1 p.2.2)) (((MeasurableEquiv.refl ℝ).prodCongr MeasurableEquiv.finTwoArrow) ((MeasurableEquiv.piFinSuccAbove (fun x => ℝ) 0) ((MeasurableEquiv.toLp 2 (Fin 3 → ℝ)).symm x)))
  · show _=Set.indicator _ _ (x 0,x 1,x 2)
    --> ⊢ … = (S I ×ˢ S J ×ˢ S K).indicator (fun p => u (pt p.1 p.2.1 p.2.2)) (x.ofLp 0, x.ofLp 1, x.ofLp 2)
    simp only [Set.indicator_apply,Set.mem_prod,ite_and,pte,ind,S,ite_mul,one_mul,zero_mul]
  --> ⊢ … * E3 I J K u = ∫ (x : ℝ × ℝ × ℝ), (S I ×ˢ S J ×ˢ S K).indicator (fun p => u (pt p.1 p.2.1 p.2.2)) x
  rw [integral_indicator m]; refine Eq.trans ?_ (setIntegral_prod _ i).symm
  --> ⊢ … = ∫ (x : ℝ) in S I, ∫ (y : ℝ × ℝ) in S J ×ˢ S K, u (pt (x, y).1 (x, y).2.1 (x, y).2.2)
  simp only [j]; /-> ⊢ … = ∫ (x : ℝ) in S I, ∫ (y : ℝ) in S J, ∫ (z : ℝ) in S K, u (pt x y z) -/ simp only [S,← intervalIntegral.integral_of_le p.le,← intervalIntegral.integral_of_le q.le,← intervalIntegral.integral_of_le r.le,← ave,avm,E3,A3,mul_assoc]
end
lemma edges {n} {u f r:ℕ→ℝ} (h:∀ i < n, 0 < r i) (P:ℕ→Prop) [DecidablePred P] (z:P 0 ∨ f 0=0) {A:ℝ} (a:0 ≤ A) :
    ∑ i∈range (n), (if P i then 0 else A/(r i+pr r i))*(dl u i*dl u i) ≤ ∑ i∈range (n), A*(((u i-f i)^2+(f (i+1)-u i)^2)/r i) := by
  cases n with
  --> h : ∀ i < 0, 0 < r i  ⊢ ∑ i ∈ range 0, … ≤ ∑ i ∈ range 0, …
  | zero => simp
  | succ n =>
    --> h : ∀ i < n + 1, 0 < r i  ⊢ ∑ i ∈ range (n + 1), … ≤ ∑ i ∈ range (n + 1), …
    simp only [add_div,mul_add,sum_add_distrib]; rw [sum_range_succ',sum_range_succ',sum_range_succ]
    --> ⊢ ∑ k ∈ range n, (if P (k + 1) then 0 else A / (r (k + 1) + pr r (k + 1))) * (dl u (k + 1) * dl u (k + 1)) + (if P 0 then 0 else A / (r 0 + pr r 0)) * (dl u 0 * dl u 0) ≤ ∑ k ∈ range n, A * ((u (k + 1) - f (k + 1)) ^ 2 / r (k + 1)) + A * ((u 0 - f 0) ^ 2 / r 0) + (∑ x ∈ range n, A * ((f (x + 1) - u x) ^ 2 / r x) + A * ((f (n + 1) - u n) ^ 2 / r n))
    refine le_add_of_nonneg_right (a:=_) le_rfl |>.trans ?_
    --> ⊢ ∑ k ∈ range n, (if P (k + 1) then 0 else A / (r (k + 1) + pr r (k + 1))) * (dl u (k + 1) * dl u (k + 1)) + (if P 0 then 0 else A / (r 0 + pr r 0)) * (dl u 0 * dl u 0) + 0 ≤ ∑ k ∈ range n, A * ((u (k + 1) - f (k + 1)) ^ 2 / r (k + 1)) + A * ((u 0 - f 0) ^ 2 / r 0) + (∑ x ∈ range n, A * ((f (x + 1) - u x) ^ 2 / r x) + A * ((f (n + 1) - u n) ^ 2 / r n))
    rw [← add_assoc,add_right_comm (Finset.sum _ _) (A*_),← sum_add_distrib]
    --> ⊢ … ≤ ∑ x ∈ range n, (A * ((u (x + 1) - f (x + 1)) ^ 2 / r (x + 1)) + A * ((f (x + 1) - u x) ^ 2 / r x)) + A * ((u 0 - f 0) ^ 2 / r 0) + A * ((f (n + 1) - u n) ^ 2 / r n)
    have := h 0 (by omega); have := h n (by omega)
    --> this✝ : 0 < r 0;  this : 0 < r n
    refine add_le_add (add_le_add (sle fun i hi => ?_) ?_) (by positivity)
    --> i : ℕ;  hi : i < n
    --> ⊢ (if P (i + 1) then 0 else A / (r (i + 1) + pr r (i + 1))) * (dl u (i + 1) * dl u (i + 1)) ≤ A * ((u (i + 1) - f (i + 1)) ^ 2 / r (i + 1)) + A * ((f (i + 1) - u i) ^ 2 / r i)
    · have := h i (by omega); have := h (i+1) (by omega)
      --> this✝ : 0 < r i;  this : 0 < r (i + 1)
      split_ifs
      --> h✝ : P (i + 1)  ⊢ 0 * (dl u (i + 1) * dl u (i + 1)) ≤ …
      · rw [zero_mul]; /-> ⊢ 0 ≤ A * ((u (i + 1) - f (i + 1)) ^ 2 / r (i + 1)) + A * ((f (i + 1) - u i) ^ 2 / r i) -/ positivity
      --> h✝ : ¬P (i + 1)  ⊢ A / (r (i + 1) + pr r (i + 1)) * (dl u (i + 1) * dl u (i + 1)) ≤ …
      simp [dl,pr]; field_simp; /-> ⊢ A * r (i + 1) * r i * (u (i + 1) - u i) ^ 2 ≤ A * (r (i + 1) + r i) * (r i * (u (i + 1) - f (i + 1)) ^ 2 + r (i + 1) * (f (i + 1) - u i) ^ 2) -/ linarith [mul_nonneg a (sq_nonneg ((u (i+1)-f (i+1))*r i-(f (i+1)-u i)*r (i+1)))]
    --> ⊢ (if P 0 then 0 else A / (r 0 + pr r 0)) * (dl u 0 * dl u 0) ≤ A * ((u 0 - f 0) ^ 2 / r 0)
    split_ifs with p
    --> p : P 0  ⊢ 0 * (dl u 0 * dl u 0) ≤ A * ((u 0 - f 0) ^ 2 / r 0)
    · rw [zero_mul]; /-> ⊢ 0 ≤ A * ((u 0 - f 0) ^ 2 / r 0) -/ positivity
    --> p : ¬P 0  ⊢ A / (r 0 + pr r 0) * (dl u 0 * dl u 0) ≤ A * ((u 0 - f 0) ^ 2 / r 0)
    simp [dl,pr,z.resolve_left p]; apply le_of_eq; /-> ⊢ A / r 0 * (u 0 * u 0) = A * (u 0 ^ 2 / r 0) -/ ring
lemma ibp {f u:Space→ℝ} (d:ContDiff ℝ 1 f) (h:Sm u) (k) : HI (fun x => pd f k x*u x^2+f x*(2*u x*pd u k x)) 0 := by
  have s : Sm fun x => u x^2 := ⟨h.d.pow 2,h.cs.sq.s⟩
  have a := (s.cs.mul (g:=fun x => fderiv ℝ f x (ev k)) ((d.continuous_fderiv (by simp)).clm_apply continuous_const)).i
  --> a : Integrable (fun x => (fderiv ℝ f x) (ev k) * u x ^ 2) volume
  have b := ((s.df (ev k)).mul d.continuous).i
  --> b : Integrable (fun x => f x * (fderiv ℝ (fun x => u x ^ 2) x) (ev k)) volume
  have := integral_mul_fderiv_eq_neg_fderiv_mul_of_integrable a b (s.cs.mul d.continuous).i (fun x _ => d.differentiable (by simp) x) (fun x _ => (s.at x).differentiableAt)
  --> this : ∫ (x : Space), f x * (fderiv ℝ (fun x => u x ^ 2) x) (ev k) = -∫ (x : Space), (fderiv ℝ f x) (ev k) * u x ^ 2
  exact ((hi a).add (hi b)).cg (fun x => by rw [((h.at x).pow 2).fderiv]; simp [pd]) (by linarith)
lemma Htame (A:Space) : Tame fun x => (‖x-A‖^2)⁻¹ := by
  have l : LocallyIntegrable (fun x:Space => (‖x‖^2)⁻¹) := locallyIntegrable_of_norm_le_rpow (C:=1) (α:=2) (by simp) (by simp; norm_num) (.of_forall fun x => by simp [zpow_ofNat]) (Measurable.aestronglyMeasurable (by fun_prop))
  have i := (((l.integrableOn_isCompact (isCompact_closedBall 0 1)).integrable_indicator measurableSet_closedBall).comp_sub_right A).const_mul (1/√(π*1)^3)
  --> i : Integrable (fun x => 1 / √(π * 1) ^ 3 * (Metric.closedBall 0 1).indicator (fun x => (‖x‖ ^ 2)⁻¹) (x - A)) volume
  refine (i.add (NI one_pos 0).i).mono' (Measurable.aestronglyMeasurable (by fun_prop)) (.of_forall fun x => ?_)
  --> x : Space
  --> ⊢ ‖N 1 0 x * (fun x => (‖x - A‖ ^ 2)⁻¹) x‖ ≤ ((fun x => 1 / √(π * 1) ^ 3 * (Metric.closedBall 0 1).indicator (fun x => (‖x‖ ^ 2)⁻¹) (x - A)) + N 1 0) x
  have p : 0 < N 1 0 x := Gpos one_pos _
  rw [norm_of_nonneg (by positivity)]; simp only [Pi.add_apply,Set.indicator,mem_closedBall_zero_iff]; split_ifs with h
  --> h : ‖x - A‖ ≤ 1  ⊢ N 1 0 x * (‖x - A‖ ^ 2)⁻¹ ≤ 1 / √(π * 1) ^ 3 * (‖x - A‖ ^ 2)⁻¹ + N 1 0 x
  · refine le_add_of_le_of_nonneg ?_ p.le; unfold N Numerics.G; gcongr; /-> ⊢ rexp (-‖x - 0‖ ^ 2 / 1) ≤ 1 -/ simp
  --> h : ¬‖x - A‖ ≤ 1  ⊢ N 1 0 x * (‖x - A‖ ^ 2)⁻¹ ≤ 1 / √(π * 1) ^ 3 * 0 + N 1 0 x
  · rw [mul_zero,zero_add]; /-> ⊢ N 1 0 x * (‖x - A‖ ^ 2)⁻¹ ≤ N 1 0 x -/ exact mul_le_of_le_one_right p.le (inv_le_one_of_one_le₀ (by nlinarith))
lemma cod (k:Fin 3) (x:Space) : HasFDerivAt (fun x:Space => x k) (EuclideanSpace.proj k : Space →L[ℝ] ℝ) x := (EuclideanSpace.proj k : Space →L[ℝ] ℝ).hasFDerivAt
lemma hardy {u} (h:Sm u) (A:Space) : ∫ x, (‖x-A‖^2)⁻¹*u x^2 ≤ 4*∫ x, g2 u x := by
  have uc := h.cs.c
  --> uc : Continuous u
  have k (e:ℝ) (he:0 < e) : ∫ x, (‖x-A‖^2+e)⁻¹*u x^2 ≤ 4*∫ x, g2 u x := by
    have w : ContDiff ℝ 1 fun x:Space => (‖x-A‖^2+e)⁻¹ := (((contDiff_id.sub contDiff_const).norm_sq ℝ).add contDiff_const).inv fun x => by positivity
    have := (hi (h.cs.sq.mul w.continuous).i).le (((hi h.g2).mul 4).add ((HI.sum univ fun k _ => ibp (f:=fun x => (x k-A k)*(‖x-A‖^2+e)⁻¹) (.mul (by fun_prop) w) h k).mul 2)) fun x => by
      --> x : Space
      --> ⊢ (‖x - A‖ ^ 2 + e)⁻¹ * u x ^ 2 ≤ 4 * g2 u x + 2 * ∑ i, (pd (fun x => (x.ofLp i - A.ofLp i) * (‖x - A‖ ^ 2 + e)⁻¹) i x * u x ^ 2 + (x.ofLp i - A.ofLp i) * (‖x - A‖ ^ 2 + e)⁻¹ * (2 * u x * pd u i x))
      have p : 0 < ‖x-A‖^2+e := by positivity
      have d (k) : pd (fun x => (x k-A k)*(‖x-A‖^2+e)⁻¹) k x=(‖x-A‖^2+e)⁻¹-2*(x k-A k)^2*(‖x-A‖^2+e)⁻¹^2 := by
        have : fderiv ℝ (fun x:Space => (x k-A k)*(‖x-A‖^2+e)⁻¹) x=_ := (((cod k x).sub_const (A k)).mul ((hasDerivAt_inv p.ne').comp_hasFDerivAt x (((hasFDerivAt_id x).sub_const A).norm_sq.add_const e))).fderiv
        --> this : fderiv ℝ (fun x => (x.ofLp k - A.ofLp k) * (‖x - A‖ ^ 2 + e)⁻¹) x = (x.ofLp k - A.ofLp k) • -((‖x - A‖ ^ 2 + e) ^ 2)⁻¹ • 2 • (innerSL ℝ) (id x - A) ∘SL ContinuousLinearMap.id ℝ Space + (Inv.inv ∘ fun x => ‖id x - A‖ ^ 2 + e) x • EuclideanSpace.proj k
        rw [pd,this]; simp [ev,EuclideanSpace.inner_single_right]; /-> ⊢ -((x.ofLp k - A.ofLp k) * (((‖x - A‖ ^ 2 + e) ^ 2)⁻¹ * (2 * (x.ofLp k - A.ofLp k)))) + (‖x - A‖ ^ 2 + e)⁻¹ = (‖x - A‖ ^ 2 + e)⁻¹ - 2 * (x.ofLp k - A.ofLp k) ^ 2 * ((‖x - A‖ ^ 2 + e) ^ 2)⁻¹ -/ ring
      simp only [d,g2,← pd.eq_1]
      --> ⊢ (‖x - A‖ ^ 2 + e)⁻¹ * u x ^ 2 ≤ 4 * ∑ x_1, pd u x_1 x ^ 2 + 2 * ∑ x_1, (((‖x - A‖ ^ 2 + e)⁻¹ - 2 * (x.ofLp x_1 - A.ofLp x_1) ^ 2 * (‖x - A‖ ^ 2 + e)⁻¹ ^ 2) * u x ^ 2 + (x.ofLp x_1 - A.ofLp x_1) * (‖x - A‖ ^ 2 + e)⁻¹ * (2 * u x * pd u x_1 x))
      have a := inv_mul_cancel₀ p.ne'
      --> a : (‖x - A‖ ^ 2 + e)⁻¹ * (‖x - A‖ ^ 2 + e) = 1
      generalize (‖x-A‖^2+e)⁻¹=w at a ⊢
      --> w : ℝ;  a : w * (‖x - A‖ ^ 2 + e) = 1
      --> ⊢ w * u x ^ 2 ≤ 4 * ∑ x_1, pd u x_1 x ^ 2 + 2 * ∑ x_1, ((w - 2 * (x.ofLp x_1 - A.ofLp x_1) ^ 2 * w ^ 2) * u x ^ 2 + (x.ofLp x_1 - A.ofLp x_1) * w * (2 * u x * pd u x_1 x))
      have b : 0 ≤ ∑ k, (2*pd u k x+(x k-A k)*w*u x)^2+5*e*(w*u x)^2 := by positivity
      simp only [nsq,Fin.sum_univ_three,PiLp.sub_apply] at a b ⊢
      --> a : w * ((x.ofLp 0 - A.ofLp 0) ^ 2 + (x.ofLp 1 - A.ofLp 1) ^ 2 + (x.ofLp 2 - A.ofLp 2) ^ 2 + e) = 1
      --> b : 0 ≤ (2 * pd u 0 x + (x.ofLp 0 - A.ofLp 0) * w * u x) ^ 2 + (2 * pd u 1 x + (x.ofLp 1 - A.ofLp 1) * w * u x) ^ 2 + (2 * pd u 2 x + (x.ofLp 2 - A.ofLp 2) * w * u x) ^ 2 + 5 * e * (w * u x) ^ 2
      --> ⊢ w * u x ^ 2 ≤ 4 * (pd u 0 x ^ 2 + pd u 1 x ^ 2 + pd u 2 x ^ 2) + 2 * ((w - 2 * (x.ofLp 0 - A.ofLp 0) ^ 2 * w ^ 2) * u x ^ 2 + (x.ofLp 0 - A.ofLp 0) * w * (2 * u x * pd u 0 x) + ((w - 2 * (x.ofLp 1 - A.ofLp 1) ^ 2 * w ^ 2) * u x ^ 2 + (x.ofLp 1 - A.ofLp 1) * w * (2 * u x * pd u 1 x)) + ((w - 2 * (x.ofLp 2 - A.ofLp 2) ^ 2 * w ^ 2) * u x ^ 2 + (x.ofLp 2 - A.ofLp 2) * w * (2 * u x * pd u 2 x)))
      linear_combination b+5*w*u x^2*a
    --> this : ∫ (x : Space), (‖x - A‖ ^ 2 + e)⁻¹ * u x ^ 2 ≤ (4 * ∫ (x : Space), g2 u x) + 2 * ∑ i, 0
    simpa using this
  have ne : ∀ᵐ x:Space, 0 < ‖x-A‖ := (Measure.ae_ne volume A).mono fun x => norm_sub_pos_iff.2
  refine le_of_tendsto (x:=𝓝[>] (0:ℝ)) (tendsto_integral_filter_of_dominated_convergence _ (.of_forall fun e => Measurable.aestronglyMeasurable (by fun_prop)) (eventually_mem_nhdsWithin.mono fun e (he:0 < e) => ne.mono fun x hx => ?_) ((Htame A).i h.cs.sq) (ne.mono fun x hx => ?_)) (eventually_mem_nhdsWithin.mono k)
  --> e : ℝ;  he : 0 < e;  x : Space;  hx : 0 < ‖x - A‖
  --> ⊢ ‖(‖x - A‖ ^ 2 + e)⁻¹ * u x ^ 2‖ ≤ (‖x - A‖ ^ 2)⁻¹ * u x ^ 2
  · rw [norm_of_nonneg (by positivity)]; gcongr; /-> ⊢ ‖x - A‖ ^ 2 ≤ ‖x - A‖ ^ 2 + e -/ linarith
  --> x : Space;  hx : 0 < ‖x - A‖
  --> ⊢ Tendsto (fun n => (‖x - A‖ ^ 2 + n)⁻¹ * u x ^ 2) (𝓝[>] 0) (𝓝 ((‖x - A‖ ^ 2)⁻¹ * u x ^ 2))
  · exact ((((continuous_const_add _).tendsto' 0 _ (add_zero _)).inv₀ (by positivity)).mul_const _).mono_left nhdsWithin_le_nhds
end P
end
end
section
open MeasureTheory Finset Real Filter Topology
set_option maxHeartbeats 1000000
noncomputable section
namespace P
open Numerics hiding sq
def SF (s) := S3 (nf s 0) (nf s 1) (nf s 2)
def QD (s p) (u:V3) := SF s fun i j k => ed (ww0 s p) (ww1 s p) (ww2 s p) u u i j k+dg s i j k*u i j k^2
lemma unfl {i j k m n:ℕ} (a:j < m) (b:k < n) : ((i*m+j)*n+k)/n/m=i ∧ ((i*m+j)*n+k)/n%m=j ∧ ((i*m+j)*n+k)%n=k := by
  have {i j m:ℕ} (a:j < m) : (i*m+j)/m=i := by rw [add_comm,Nat.add_mul_div_right _ _ (by omega),Nat.div_eq_of_lt a,zero_add]
  simp only [this a,this b]; /-> ⊢ True ∧ (i * m + j) % m = j ∧ ((i * m + j) * n + k) % n = k -/ simp [Nat.mod_eq_of_lt,a,b]
variable (h:Facts) {s p:ℕ} (hs:s < 2) (hp:p < 2)
include h hs
lemma Xlt {d i} (a:i < nf s d) (b:d < 3 := by omega) : X s d i < X s d (i+1) := mul_lt_mul_of_pos_right (F3 h s hs d b i a).1 (by positivity)
lemma Hpos {d i} (a:i < nf s d) (b:d < 3 := by omega) : 0 < H s d i := sub_pos.2 (Xlt h hs a b)
lemma volp {i j k} (a:i < nf s 0) (b:j < nf s 1) (c:k < nf s 2) : 0 < vol s i j k := mul_pos (mul_pos (Hpos h hs a) (Hpos h hs b)) (Hpos h hs c)
lemma slabs (f:V3) : SF s f=∑ b∈range (nsl s), S3 (pn s b 0) (nf s 1) (nf s 2) fun i => f (off s b+i) := by
  have (g:ℕ→ℝ) : ∀ n ≤ nsl s, ∑ i∈range (off s n), g i=∑ b∈range (n), ∑ i∈range (pn s b 0), g (off s b+i) := by
    intro n; induction n with
    --> ⊢ 0 ≤ nsl s → ∑ i ∈ range (off s 0), g i = ∑ b ∈ range 0, ∑ i ∈ range (pn s b 0), g (off s b + i)
    | zero => simp [(F10 h s hs).1]
    --> n : ℕ
    --> ih : n ≤ nsl s → ∑ i ∈ range (off s n), g i = ∑ b ∈ range n, ∑ i ∈ range (pn s b 0), g (off s b + i)
    --> ⊢ n + 1 ≤ nsl s → ∑ i ∈ range (off s (n + 1)), g i = ∑ b ∈ range (n + 1), …
    | succ n ih => intro k; rw [sum_range_succ,← ih (by omega),← sum_range_add]; /-> k : n + 1 ≤ nsl s  ⊢ ∑ i ∈ range (off s (n + 1)), g i = ∑ x ∈ range (off s n + pn s n 0), g x -/ simp [pn,(F11 h s hs 0 two_pos n k).1]
  rw [SF,← (F10 h s hs).2]; /-> ⊢ S3 (off s (nsl s)) (nf s 1) (nf s 2) f = … -/ exact this _ _ le_rfl
def FF (s p a i j k:ℕ) := if sl (2*s+p) a=sb s i then vol s i j k*Fd (2*s+p) a (cid s i j k) else 0
include hp
def DD {b} (hb:b < nsl s) (d) (hd:d < 3) : Dir :=
  have t := F12 h s hs p hp b hb d hd
  ⟨pn s b d,nc s b d,ph s b d,HC s b d,La (2*s+p) b d,fun i => ax (2*s+p) d (po s b d i),blk s b d,Bm (2*s+p) b d,fun _ => rfl,t.1,t.2.1,t.2.2.1,t.2.2.2⟩
lemma pri1 (u:V3) (z:∀ a < nv (2*s+p), SF s (fun i j k => FF s p a i j k*u i j k)=0) :
    0 ≤ SF s fun i j k => ed (fun i j k => ax (2*s+p) 0 i*(H s 1 j*H s 2 k)) (fun i j k => ax (2*s+p) 1 j*(H s 0 i*H s 2 k)) (fun i j k => ax (2*s+p) 2 k*(H s 0 i*H s 1 j)) u u i j k+de s p i j k*u i j k^2 := by
  rw [slabs h hs]; refine sum_nonneg fun b hb' => ?_
  --> b : ℕ;  hb' : b ∈ range (nsl s)
  --> ⊢ 0 ≤ S3 (pn s b 0) (nf s 1) (nf s 2) fun i j k => ed … … … u u (off s b + i) j k + de s p (off s b + i) j k * u (off s b + i) j k ^ 2
  have hb := mem_range.1 hb'
  --> hb : b < nsl s
  let A := DD h hs hp hb 0 (by omega); let B := DD h hs hp hb 1 (by omega); let C := DD h hs hp hb 2 (by omega)
  refine le_trans ?_ ((Dir.prior A B C (fun i => u (off s b+i)) (den s p b) (F13 h s hs p hp b hb)).trans_eq (S3eq fun i a j c k d => ?_))
  swap
  --> i : ℕ;  a : i < A.n;  j : ℕ;  c : j < B.n;  k : ℕ;  d : k < C.n
  --> ⊢ ed (fun i j k => A.a i * (B.h j * C.h k)) (fun i j k => B.a j * (A.h i * C.h k)) (fun i j k => C.a k * (A.h i * B.h j)) (fun i => u (off s b + i)) (fun i => u (off s b + i)) i j k + A.h i * B.h j * C.h k * (den s p b i j k + 6e-3 - A.LM B C (A.b i) (B.b j) (C.b k)) * u (off s b + i) j k ^ 2 = …
  · congr 1
    --> ⊢ ed (fun i j k => A.a i * (B.h j * C.h k)) (fun i j k => B.a j * (A.h i * C.h k)) (fun i j k => C.a k * (A.h i * B.h j)) (fun i => u (off s b + i)) (fun i => u (off s b + i)) i j k = ed (fun i j k => ax (2 * s + p) 0 i * (H s 1 j * H s 2 k)) (fun i j k => ax (2 * s + p) 1 j * (H s 0 i * H s 2 k)) (fun i j k => ax (2 * s + p) 2 k * (H s 0 i * H s 1 j)) u u (off s b + i) j k
    · unfold ed; congr 2
      --> ⊢ … i j k * (dl (fun x => (fun i => u (off s b + i)) x j k) i * dl (fun x => (fun i => u (off s b + i)) x j k) i) = … (off s b + i) j k * (dl (fun x => u x j k) (off s b + i) * dl (fun x => u x j k) (off s b + i))
      show ax _ 0 (off s b+i)*(H s 1 j*H s 2 k)*_=_
      --> ⊢ ax (2 * s + p) 0 (off s b + i) * (H s 1 j * H s 2 k) * … = …
      cases i
      --> a : 0 < A.n
      --> ⊢ ax (2 * s + p) 0 (off s b + 0) * (H s 1 j * H s 2 k) * (dl … 0 * dl … 0) = … (off s b + 0) j k * (dl (fun x => u x j k) (off s b + 0) * dl (fun x => u x j k) (off s b + 0))
      · simp [(F11 h s hs p hp b hb).2.1]
      --> a : n✝ + 1 < A.n
      --> ⊢ ax (2 * s + p) 0 (off s b + (n✝ + 1)) * (H s 1 j * H s 2 k) * (dl … (n✝ + 1) * dl … (n✝ + 1)) = … (off s b + (n✝ + 1)) j k * (dl (fun x => u x j k) (off s b + (n✝ + 1)) * dl (fun x => u x j k) (off s b + (n✝ + 1)))
      · simp [dl,pr]
    --> ⊢ A.h i * B.h j * C.h k * (den s p b i j k + 6e-3 - A.LM B C (A.b i) (B.b j) (C.b k)) * u (off s b + i) j k ^ 2 = de s p (off s b + i) j k * u (off s b + i) j k ^ 2
    · have : 0 < vol s (off s b+i) j k := mul_pos (mul_pos (A.hh i a).1 (B.hh j c).1) (C.hh k d).1
      congr 1; show vol s (off s b+i) j k*(_+_-Lm s p b (blk s b 0 i) (blk s b 1 j) (blk s b 2 k))=_
      --> ⊢ vol s (off s b + i) j k * (den s p b i j k + 6e-3 - Lm s p b (blk s b 0 i) (blk s b 1 j) (blk s b 2 k)) = de s p (off s b + i) j k
      unfold den; field_simp; /-> ⊢ de s p (off s b + i) j k - vol s (off s b + i) j k * 6e-3 + vol s (off s b + i) j k * … + vol s (off s b + i) j k * 6e-3 - vol s (off s b + i) j k * Lm s p b (blk s b 0 i) (blk s b 1 j) (blk s b 2 k) = de s p (off s b + i) j k -/ ring
  --> ⊢ 0 ≤ A.Co B C (fun I J K => 1 / A.A3 B C (fun i j k => 1 / den s p b i j k) I J K - A.LM B C I J K) (A.A3 B C fun i => u (off s b + i))
  have e : Dir.A3 A B C (fun i j k => 1/den s p b i j k)=hm s p b := by ext; simp only [Dir.A3,Dir.ave,← mul_div_assoc,hm]; rfl
  rw [e]
  --> ⊢ 0 ≤ A.Co B C (fun I J K => 1 / hm s p b I J K - A.LM B C I J K) (A.A3 B C fun i => u (off s b + i))
  set v := Dir.A3 A B C fun i => u (off s b+i)
  --> ⊢ 0 ≤ A.Co B C (fun I J K => 1 / hm s p b I J K - A.LM B C I J K) v
  let x (I) := v (I/nc s b 2/nc s b 1) (I/nc s b 2%nc s b 1) (I%nc s b 2)
  obtain ⟨l1,l2⟩ := F14 h s hs p hp b hb
  --> l1 : ∀ t < nl (2 * s + p) b, li (2 * s + p) b t < nv (2 * s + p) ∧ sl (2 * s + p) (li (2 * s + p) b t) = b
  --> l2 : psd (nc s b 0 * nc s b 1 * nc s b 2) fun I K => big s p b I K
  have zz (t) (ht:t∈range (nl (2*s+p) b)) : ∑ I∈range (nc s b 0*nc s b 1*nc s b 2), x I*FM (2*s+p) (li (2*s+p) b t) I=0 := by
    obtain ⟨a1,a2⟩ := l1 t (mem_range.1 ht)
    --> a1 : li (2 * s + p) b t < nv (2 * s + p);  a2 : sl (2 * s + p) (li (2 * s + p) b t) = b
    generalize li (2*s+p) b t=a at *
    --> a : ℕ;  a1 : a < nv (2 * s + p);  a2 : sl (2 * s + p) a = b
    --> ⊢ ∑ I ∈ range (nc s b 0 * nc s b 1 * nc s b 2), x I * FM (2 * s + p) a I = 0
    rw [← z a a1,slabs h hs,sum_eq_single_of_mem b hb',S3flat]
    --> ⊢ (S3 (nc s b 0) (nc s b 1) (nc s b 2) fun i j k => x ((i * nc s b 1 + j) * nc s b 2 + k) * FM (2 * s + p) a ((i * nc s b 1 + j) * nc s b 2 + k)) = S3 (pn s b 0) (nf s 1) (nf s 2) fun i j k => FF s p a (off s b + i) j k * u (off s b + i) j k
    · refine Eq.trans (S3eq fun i hi j hj k hk => ?_) ((Dir.part3 A B C fun I J K i j k => Fd (2*s+p) a ((I*nc s b 1+J)*nc s b 2+K)*u (off s b+i) j k).trans (S3eq fun i hi j _ k _ => ?_))
      --> i : ℕ;  hi : i < nc s b 0;  j : ℕ;  hj : j < nc s b 1;  k : ℕ;  hk : k < nc s b 2
      --> ⊢ … = A.H i * B.H j * C.H k * A.A3 B C (fun i_1 j_1 k_1 => Fd (2 * s + p) a ((i * nc s b 1 + j) * nc s b 2 + k) * u (off s b + i_1) j_1 k_1) i j k
      · simp only [x,FM,a2,show (2*s+p)/2=s by omega,unfl hj hk,Nat.mod_eq_of_lt hi,v,Dir.A3,Dir.mul]
        --> ⊢ (A.av i fun i => B.av j fun j => C.av k fun k => u (off s b + i) j k) * (… * (HC s b 0 i * HC s b 1 j * HC s b 2 k)) = A.H i * B.H j * C.H k * (Fd (2 * s + p) a ((i * nc s b 1 + j) * nc s b 2 + k) * A.av i fun i => B.av j fun i_1 => C.av k (u (off s b + i) i_1))
        show _=HC s b 0 i*HC s b 1 j*HC s b 2 k*_; /-> ⊢ … = HC s b 0 i * HC s b 1 j * HC s b 2 k * … -/ ring
      --> i : ℕ;  hi : i < A.n;  j : ℕ;  x✝¹ : j < B.n;  k : ℕ;  x✝ : k < C.n
      --> ⊢ A.h i * B.h j * C.h k * (Fd (2 * s + p) a ((A.b i * nc s b 1 + B.b j) * nc s b 2 + C.b k) * u (off s b + i) j k) = …
      · simp only [FF,cid,(F11 h s hs p hp b hb).2.2 i hi,a2,if_true,Nat.add_sub_cancel_left]; /-> ⊢ … = vol s (off s b + i) j k * Fd (2 * s + p) a ((blk s b 0 i * nc s b 1 + blk s b 1 j) * nc s b 2 + blk s b 2 k) * u (off s b + i) j k -/ exact (mul_assoc _ _ _).symm
    --> ⊢ ∀ b_1 ∈ range (nsl s), b_1 ≠ b → (S3 (pn s b_1 0) (nf s 1) (nf s 2) fun i j k => FF s p a (off s b_1 + i) j k * u (off s b_1 + i) j k) = 0
    · intro c hc ne; /-> c : ℕ;  hc : c ∈ range (nsl s);  ne : c ≠ b  ⊢ (S3 (pn s c 0) (nf s 1) (nf s 2) fun i j k => FF s p a (off s c + i) j k * u (off s c + i) j k) = 0 -/ exact sum_eq_zero fun i hi => by simp [FF,(F11 h s hs p hp c (mem_range.1 hc)).2.2 i (mem_range.1 hi),a2,ne.symm]
  refine (l2 x).trans_eq ?_
  --> ⊢ ∑ i ∈ range (nc s b 0 * nc s b 1 * nc s b 2), ∑ j ∈ range (nc s b 0 * nc s b 1 * nc s b 2), x i * (fun I K => big s p b I K) i j * x j = …
  simp only [big,mul_add,add_mul,sum_add_distrib]
  rw [show ∀ a b:ℝ, b=0 → a+b=a by simp]
  swap
  --> ⊢ ∑ x_1 ∈ …, ∑ x_2 ∈ …, (x x_1 * ∑ t ∈ range (nl (2 * s + p) b), FM (2 * s + p) (li (2 * s + p) b t) x_1 * FM (2 * s + p) (li (2 * s + p) b t) x_2) * x x_2 = 0
  · simp only [mul_sum,sum_mul]; rw [← S3,S3x]; simp only [S3,← mul_assoc,← sum_mul]
    --> ⊢ ∑ x_1 ∈ …, (∑ i ∈ range (nl (2 * s + p) b), (∑ i_1 ∈ …, x i_1 * FM (2 * s + p) (li (2 * s + p) b i) i_1) * FM (2 * s + p) (li (2 * s + p) b i) x_1) * x x_1 = 0
    exact sum_eq_zero fun _ _ => mul_eq_zero_of_left (sum_eq_zero fun t ht => by rw [zz t ht,zero_mul]) _
  --> ⊢ ∑ x_1 ∈ …, ∑ x_2 ∈ …, x x_1 * co s p b (x_1 / nc s b 2 / nc s b 1) (x_1 / nc s b 2 % nc s b 1) (x_1 % nc s b 2) (x_2 / nc s b 2 / nc s b 1) (x_2 / nc s b 2 % nc s b 1) (x_2 % nc s b 2) * x x_2 = …
  rw [S3flat]; refine S3eq fun i hi j hj k hk => ?_
  --> i : ℕ;  hi : i < nc s b 0;  j : ℕ;  hj : j < nc s b 1;  k : ℕ;  hk : k < nc s b 2  ⊢ (long)
  rw [S3flat,S3eq (g:=fun I J K => v i j k*co s p b i j k I J K*v I J K) fun I _ J a K b => by simp only [x,unfl a b,unfl hj hk]]
  --> ⊢ (S3 (nc s b 0) (nc s b 1) (nc s b 2) fun I J K => v i j k * co s p b i j k I J K * v I J K) = B.H j * C.H k * ∑ x ∈ range A.m, v i j k * A.B i x * v x j k + C.H k * A.H i * ∑ x ∈ range B.m, v i j k * B.B j x * v i x k + A.H i * B.H j * ∑ x ∈ range C.m, v i j k * C.B k x * v i j x + A.H i * B.H j * C.H k * … i j k * v i j k ^ 2
  clear_value v
  simp only [S3,co,mul_add,add_mul,sum_add_distrib,ite_and,mul_ite,ite_mul,mul_zero,zero_mul,sum_ite_irrel,sum_const_zero,sum_ite_eq,mem_range,hi,hj,hk,if_true,mul_sum,A,B,C,DD,Dir.LM,Lm]
  refine congrArg₂ _ (congrArg₂ _ (congrArg₂ _ ?_ ?_) ?_) (by ring) <;> exact seq fun _ _ => by ring
omit hp in
lemma awp {i j k} (a:i < nf s 0) (b:j < nf s 1) (c:k < nf s 2) : 0 < aw s i j k := by have := volp h hs a b c; unfold aw; /-> this : 0 < vol s i j k  ⊢ 0 < 6e-2 * vol s i j k + 7e-2 * |dg s i j k| -/ positivity
lemma pri2 (u:V3) (z:∀ a < nv (2*s+p), SF s (fun i j k => FF s p a i j k*u i j k)=0) : SF s (fun i j k => (ra s i j k*u i j k)^2) ≤ QD s p u := by
  have a := add_nonneg (pri1 h hs hp u z) (sub_nonneg.2 (sbp3 (l:=nf s 0) (m:=nf s 1) (n:=nf s 2) (us0 s p) (us1 s p) (us2 s p) (xi s) fun i j k => u i j k^2/xi s i j k).le)
  rw [← sub_nonneg]; simp only [QD,SF,← S3sub,← S3add] at a ⊢
  --> ⊢ 0 ≤ S3 (nf s 0) (nf s 1) (nf s 2) fun i j k => ed (ww0 s p) (ww1 s p) (ww2 s p) u u i j k + dg s i j k * u i j k ^ 2 - (ra s i j k * u i j k) ^ 2
  refine a.trans (S3le fun i a j b k c => ?_)
  --> i : ℕ;  a : i < nf s 0;  j : ℕ;  b : j < nf s 1;  k : ℕ;  c : k < nf s 2
  --> ⊢ ed (fun i j k => ax (2 * s + p) 0 i * (H s 1 j * H s 2 k)) (fun i j k => ax (2 * s + p) 1 j * (H s 0 i * H s 2 k)) (fun i j k => ax (2 * s + p) 2 k * (H s 0 i * H s 1 j)) u u i j k + de s p i j k * u i j k ^ 2 + (ed (us0 s p) (us1 s p) (us2 s p) (xi s) (fun i j k => u i j k ^ 2 / xi s i j k) i j k - Op3 (nf s 0) (nf s 1) (nf s 2) (us0 s p) (us1 s p) (us2 s p) (xi s) i j k * (u i j k ^ 2 / xi s i j k)) ≤ …
  have f := F9 h s hs p hp
  --> f : ∀ i < nf s 0, ∀ j < nf s 1, ∀ k < nf s 2, 0 < xi s i j k ∧ ax (2 * s + p) 0 i * (H s 1 j * H s 2 k) ≤ ww0 s p i j k ∧ ax (2 * s + p) 1 j * (H s 0 i * H s 2 k) ≤ ww1 s p i j k ∧ ax (2 * s + p) 2 k * (H s 0 i * H s 1 j) ≤ ww2 s p i j k
  have g := (f i a j b k c).2
  --> g : ax (2 * s + p) 0 i * (H s 1 j * H s 2 k) ≤ ww0 s p i j k ∧ ax (2 * s + p) 1 j * (H s 0 i * H s 2 k) ≤ ww1 s p i j k ∧ ax (2 * s + p) 2 k * (H s 0 i * H s 1 j) ≤ ww2 s p i j k
  have e : de s p i j k=dg s i j k-aw s i j k+Op3 (nf s 0) (nf s 1) (nf s 2) (us0 s p) (us1 s p) (us2 s p) (xi s) i j k/xi s i j k := if_pos ⟨a,b,c⟩
  rw [e,mul_pow,ra,sq_sqrt (awp h hs a b c).le]; simp only [ed,us0,us1,us2]
  linear_combination gau (xi s · j k) (u · j k) (fun i a => (f i a j b k c).1) a g.1 (0 < i ∧ 1 < xi s i j k ∧ 1 < xi s (i-1) j k)+gau (xi s i · k) (u i · k) (fun j b => (f i a j b k c).1) b g.2.1 (0 < j ∧ 1 < xi s i j k ∧ 1 < xi s i (j-1) k)+gau (xi s i j) (u i j) (fun k c => (f i a j b k c).1) c g.2.2 (0 < k ∧ 1 < xi s i j k ∧ 1 < xi s i j (k-1))
lemma disc : ∃ (m:ℕ) (g:ℕ→ℝ) (f:ℕ→V3), (∀ a < m, 0 ≤ g a) ∧ ∑ a∈range (m), g a*SF s (fun i j k => vol s i j k*f a i j k^2) ≤ tr (2*s+p) ∧ ∀ u, 0 ≤ QD s p u+∑ a∈range (m), g a*SF s (fun i j k => vol s i j k*f a i j k*u i j k)^2 := by
  have o := F15 h s hs p hp
  --> o : ok s p = 1
  unfold ok at o
  extract_lets c m t1 t2 f M MM t r rr GG at o
  --> c m : ℕ;  t1 t2 f : ℕ → ℕ → ℕ → ℕ → ℝ;  M MM : ℕ → ℕ → ℝ;  t r : ℕ → ℕ → ℕ → ℕ → ℝ;  rr GG : ℕ → ℕ → ℝ
  --> o : (if (∀ a < m, 0 ≤ ga c a ∧ ∑ b ∈ range m, |MM a b + MM b a| < 4 * MM a a ∧ 0 < sc c a ∧ ∑ b ∈ range m, |GG a b + GG b a| * sc c b < 4 * GG a a * sc c a) ∧ (∑ a ∈ range m, if ga c a ≠ 0 then ga c a * ∑ i ∈ range (nf s 0), ∑ j ∈ range (nf s 1), ∑ k ∈ range (nf s 2), vol s i j k * Numerics.sq (f a i j k) else 0) ≤ tr c then 1 else 0) = 1
  obtain ⟨o1,o2⟩ := (Ne.ite_eq_left_iff one_ne_zero).1 o
  --> o1 : ∀ a < m, 0 ≤ ga c a ∧ ∑ b ∈ range m, |MM a b + MM b a| < 4 * MM a a ∧ 0 < sc c a ∧ ∑ b ∈ range m, |GG a b + GG b a| * sc c b < 4 * GG a a * sc c a
  --> o2 : (∑ a ∈ range m, if ga c a ≠ 0 then ga c a * ∑ i ∈ range (nf s 0), ∑ j ∈ range (nf s 1), ∑ k ∈ range (nf s 2), vol s i j k * Numerics.sq (f a i j k) else 0) ≤ tr c
  refine ⟨m,ga c,f,fun a k => (o1 a k).1,by simp only [sq]; exact (seq fun a _ => (ite_eq_left_iff.2 fun z => by rw [not_not.1 z,zero_mul]).symm).trans_le o2,?_⟩
  --> ⊢ ∀ (u : V3), 0 ≤ QD s p u + ∑ a ∈ range m, ga c a * (SF s fun i j k => vol s i j k * f a i j k * u i j k) ^ 2
  refine lehm (F:=FF s p) (T:=t) (r:=r) (M:=M) (N:=Mi c) (Cm:=Cm c) (G:=GG) (w:=sc c) (pri2 h hs hp) (fun _ _ _ _ => rfl) (fun a k => (o1 a k).2.1) (fun a k => (o1 a k).2.2) (fun a k => (o1 a k).1) (fun a i x j y k z => ?_) (fun a b => ?_) (fun a b => ?_)
  --> a i : ℕ;  x : i < nf s 0;  j : ℕ;  y : j < nf s 1;  k : ℕ;  z : k < nf s 2
  --> ⊢ t a i j k = r a i j k * ra s i j k + ga c a * vol s i j k * f a i j k + ∑ b ∈ range m, Cm c a b * FF s p b i j k
  · have : 0 < ra s i j k := sqrt_pos.2 (awp h hs x y z)
    simp only [r,div_mul_cancel₀ _ this.ne']
    --> ⊢ t a i j k = t a i j k - vol s i j k * (ga c a * f a i j k + FC c a (cid s i j k) (sb s i)) + ga c a * vol s i j k * f a i j k + …
    have : ∑ b∈range (m), Cm c a b*FF s p b i j k=vol s i j k*FC c a (cid s i j k) (sb s i) := by simp only [FC,FF,mul_sum,c,m]; congr! 1; /-> a✝ : x✝ ∈ range (nv (2 * s + p))  ⊢ (Cm (2 * s + p) a x✝ * if sl (2 * s + p) x✝ = sb s i then vol s i j k * Fd (2 * s + p) x✝ (cid s i j k) else 0) = vol s i j k * (Cm (2 * s + p) a x✝ * if sl (2 * s + p) x✝ = sb s i then Fd (2 * s + p) x✝ (cid s i j k) else 0) -/ split_ifs <;> ring
    rw [this]; /-> ⊢ t a i j k = … + vol s i j k * FC c a (cid s i j k) (sb s i) -/ ring
  --> a b : ℕ  ⊢ M a b = S3 (nf s 0) (nf s 1) (nf s 2) fun i j k => FF s p a i j k * f b i j k
  · simp [M,S3,FF,c]
  --> a b : ℕ
  --> ⊢ GG a b = ((S3 (nf s 0) (nf s 1) (nf s 2) fun i j k => t a i j k * f b i j k) - S3 (nf s 0) (nf s 1) (nf s 2) fun i j k => r a i j k * r b i j k) - if a = b then ga c a else 0
  · simp only [GG,rr,min_le_max,if_true,S3]; congr 2
    --> ⊢ ∑ i ∈ range (nf s 0), ∑ j ∈ range (nf s 1), ∑ k ∈ range (nf s 2), r (max a b) i j k * r (min a b) i j k = ∑ x ∈ range (nf s 0), ∑ x_1 ∈ range (nf s 1), ∑ x_2 ∈ range (nf s 2), r a x x_1 x_2 * r b x x_1 x_2
    rcases le_total a b with k|k <;> simp only [k,max_eq_left,max_eq_right,min_eq_left,min_eq_right,mul_comm (r b _ _ _)]
end P
end
end
section
open MeasureTheory Finset Real Filter Topology
set_option maxHeartbeats 1000000
noncomputable section
namespace P
open Numerics hiding sq
lemma ext (x y:ℝ) : exp (-y)*(1-(x-y)) ≤ exp (-x) := by
  calc _ ≤ exp (-y)*exp (y-x) := by gcongr; /-> ⊢ 1 - (x - y) ≤ rexp (y - x) -/ linarith [add_one_le_exp (y-x)]
    _ = _ := by rw [← exp_add]; /-> ⊢ rexp (-y + (y - x)) = rexp (-x) -/ ring_nf
lemma tang {x y v:ℝ} (hx:0 ≤ x) (hy:0 ≤ y) (a:0 ≤ v) (b:v ≤ 1) : v^2*(exp (-x)-exp (-y)*(1-(x-y))) ≤ exp (-x*v)-exp (-y*v)*(1-(x-y)*v) := by
  have e (v x:ℝ) := ((hasDerivAt_neg' x).mul_const v).exp
  --> e : ∀ (v x : ℝ), HasDerivAt (fun x => rexp (-x * v)) (rexp (-x * v) * (-1 * v)) x
  let f' (x) := exp (-x*v)*(-1*v)-v^2*(exp (-x*1)*(-1*1))
  have d (x) : HasDerivAt (fun x => exp (-x*v)-v^2*exp (-x*1)) (f' x) x := (e v x).sub ((e 1 x).const_mul _)
  have c := convexOn_of_hasDerivWithinAt2_nonneg (convex_Ici (0:ℝ)) (by fun_prop) (fun x _ => (d x).hasDerivWithinAt) (fun x _ => (((e v x).mul_const (-1*v)).sub (((e 1 x).mul_const (-1*1)).const_mul (v^2))).hasDerivWithinAt) fun x h => by
    --> hx : 0 ≤ x✝;  h : x ∈ interior (Set.Ici 0)
    --> ⊢ 0 ≤ rexp (-x * v) * (-1 * v) * (-1 * v) - v ^ 2 * (rexp (-x * 1) * (-1 * 1) * (-1 * 1))
    have : 0 < x := by simpa using h
    have : v^2*exp (-x*1) ≤ v^2*exp (-x*v) := by gcongr _*exp ?_; /-> ⊢ -x * 1 ≤ -x * v -/ nlinarith
    linarith
  --> c : ConvexOn ℝ (Set.Ici 0) fun x => rexp (-x * v) - v ^ 2 * rexp (-x * 1)
  rcases lt_trichotomy x y with h|rfl|h
  --> h : x < y
  · have := c.slope_le_of_hasDerivAt hx hy h (d y)
    --> this : _root_.slope (fun x => rexp (-x * v) - v ^ 2 * rexp (-x * 1)) x y ≤ f' y
    rw [slope_def_field,div_le_iff₀ (by linarith)] at this; simp only [f',mul_one] at this; /-> this : rexp (-y * v) - v ^ 2 * rexp (-y) - (rexp (-x * v) - v ^ 2 * rexp (-x)) ≤ (rexp (-y * v) * (-1 * v) - v ^ 2 * (rexp (-y) * -1)) * (y - x) -/ linarith
  --> hy : 0 ≤ x
  --> ⊢ v ^ 2 * (rexp (-x) - rexp (-x) * (1 - (x - x))) ≤ rexp (-x * v) - rexp (-x * v) * (1 - (x - x) * v)
  · simp
  --> h : y < x
  · have := c.le_slope_of_hasDerivAt hy hx h (d y)
    --> this : f' y ≤ _root_.slope (fun x => rexp (-x * v) - v ^ 2 * rexp (-x * 1)) y x
    rw [slope_def_field,le_div_iff₀ (by linarith)] at this; simp only [f',mul_one] at this; /-> this : (rexp (-y * v) * (-1 * v) - v ^ 2 * (rexp (-y) * -1)) * (x - y) ≤ rexp (-x * v) - v ^ 2 * rexp (-x) - (rexp (-y * v) - v ^ 2 * rexp (-y)) -/ linarith
lemma btang {x y:ℝ} (hx:0 ≤ x) (hy:0 ≤ y) : (exp (-x)-exp (-y)*(1-(x-y)))/5 ≤ boys 0 x-boys 0 y+(x-y)*boys 1 y := by
  have := avle (I:=(0,1)) one_pos (f:=fun t => t^4*(exp (-x)-exp (-y)*(1-(x-y)))) (g:=fun t => exp (-x*t^2)-exp (-y*t^2)+(x-y)*(t^2*exp (-y*t^2))) fun t h => by
    --> t : ℝ;  h : t ∈ Set.Icc (0, 1).1 (0, 1).2
    --> ⊢ t ^ 4 * … ≤ rexp (-x * t ^ 2) - rexp (-y * t ^ 2) + (x - y) * (t ^ 2 * rexp (-y * t ^ 2))
    linarith [tang hx hy (sq_nonneg t) (pow_le_one₀ h.1 h.2)]
  --> this : (av (0, 1) fun t => t ^ 4 * (rexp (-x) - rexp (-y) * (1 - (x - y)))) ≤ av (0, 1) fun t => rexp (-x * t ^ 2) - rexp (-y * t ^ 2) + (x - y) * (t ^ 2 * rexp (-y * t ^ 2))
  avn at this; norm_num [av,boys] at this ⊢; /-> this : 1 / 5 * … ≤ ((∫ (t : ℝ) in 0..1, rexp (-(x * t ^ 2))) - ∫ (t : ℝ) in 0..1, rexp (-(y * t ^ 2))) + (x - y) * ∫ (t : ℝ) in 0..1, t ^ 2 * rexp (-(y * t ^ 2))  ⊢ … ≤ ((∫ (t : ℝ) in 0..1, rexp (-(x * t ^ 2))) - ∫ (t : ℝ) in 0..1, rexp (-(y * t ^ 2))) + (x - y) * ∫ (t : ℝ) in 0..1, t ^ 2 * rexp (-(y * t ^ 2)) -/ linarith
lemma line_le {v b lo hi t:ℝ} (t0:ℝ) (hv:0 < v) (hb:0 < b) (ht:0 ≤ t) (l:lo ≤ t) (u:t ≤ hi) : line 1 v b lo hi t0+line 0 v b lo hi t0*t ≤ Js v b t := by
  unfold line; extract_lets B c e e1 j x y ex ch t1
  --> B c e e1 : ℝ;  j : ℕ;  x y ex ch t1 : ℝ
  --> ⊢ (if 1 = 0 then (t1 - (e - e1) * ch) / B else c * b0 j - e1 * en j - t1 * node j - (e - e1) * (ex - ch * x)) + (if 0 = 0 then (t1 - (e - e1) * ch) / B else c * b0 j - e1 * en j - t1 * node j - (e - e1) * (ex - ch * x)) * t ≤ Js v b t
  simp only [one_ne_zero,if_true,if_false]
  --> ⊢ c * b0 j - e1 * en j - t1 * node j - (e - e1) * (ex - ch * x) + (t1 - (e - e1) * ch) / B * t ≤ Js v b t
  have B0 : 0 < B := add_pos hv hb
  have c0 : 0 ≤ c := by unfold c cpi; /-> ⊢ 0 ≤ 2 / √π / √B -/ positivity
  have k : c*boys 0 (t/B)-e*exp (-(t/B)) ≤ Js v b t := by
    have q : (√B)⁻¹ < (√(0.999*v+b))⁻¹ := by unfold B; gcongr; /-> ⊢ 0.999 * v < v -/ linarith
    obtain ⟨w,hw,E⟩ := exists_hasDerivAt_eq_slope (ef t) _ q (fun x _ => (efd t x).continuousAt.continuousWithinAt) fun x _ => efd t x
    --> w : ℝ;  hw : w ∈ Set.Ioo (√B)⁻¹ (√(0.999 * v + b))⁻¹
    --> E : rexp (-t * w ^ 2) = (ef t (√(0.999 * v + b))⁻¹ - ef t (√B)⁻¹) / ((√(0.999 * v + b))⁻¹ - (√B)⁻¹)
    have : exp (-t*w^2) ≤ exp (-(t/B)) := by
      calc _ ≤ exp (-t*(√B)⁻¹^2) := by simp only [neg_mul]; have := hw.1.le; /-> this : (√B)⁻¹ ≤ w  ⊢ rexp (-(t * w ^ 2)) ≤ rexp (-(t * (√B)⁻¹ ^ 2)) -/ gcongr
        _ = _ := by rw [inv_pow,sq_sqrt B0.le]; /-> ⊢ rexp (-t * B⁻¹) = rexp (-(t / B)) -/ ring_nf
    rw [E,div_le_iff₀ (sub_pos.2 q)] at this
    --> this : ef t (√(0.999 * v + b))⁻¹ - ef t (√B)⁻¹ ≤ rexp (-(t / B)) * ((√(0.999 * v + b))⁻¹ - (√B)⁻¹)
    have := mul_le_mul_of_nonneg_left this (show 0 ≤ cpi by unfold cpi; positivity)
    --> this : cpi * (ef t (√(0.999 * v + b))⁻¹ - ef t (√B)⁻¹) ≤ cpi * (rexp (-(t / B)) * ((√(0.999 * v + b))⁻¹ - (√B)⁻¹))
    show J B t-_ ≤ 801*J B t-_
    --> ⊢ J B t - e * rexp (-(t / B)) ≤ 801 * J B t - 800 * J (0.999 * v + b) t
    rw [Jef B0,Jef (by positivity)]; unfold e c; /-> ⊢ cpi * ef t (√B)⁻¹ - 800 * (cpi / √(0.999 * v + b) - cpi / √B) * rexp (-(t / B)) ≤ 801 * (cpi * ef t (√B)⁻¹) - 800 * (cpi * ef t (√(0.999 * v + b))⁻¹) -/ linear_combination 800*this
  have a1 := mul_le_mul_of_nonneg_left (btang (x:=t/B) (y:=node j) (by positivity) (by unfold node; positivity)) c0
  --> a1 : c * ((rexp (-(t / B)) - rexp (-node j) * (1 - (t / B - node j))) / 5) ≤ c * (boys 0 (t / B) - boys 0 (node j) + (t / B - node j) * boys 1 (node j))
  have a2 := mul_le_mul_of_nonneg_left (ext (t/B) (node j)) (sub_nonneg.2 (show e1 ≤ c/5 from min_le_right _ _))
  --> a2 : (c / 5 - e1) * (rexp (-node j) * (1 - (t / B - node j))) ≤ (c / 5 - e1) * rexp (-(t / B))
  have x1 : x ≤ t/B := by unfold x; /-> ⊢ lo / B ≤ t / B -/ gcongr
  have x2 : t/B < y := lt_add_of_le_of_pos (by gcongr) (by norm_num)
  have a3 (ce:c/5<e) : exp (-(t/B)) ≤ ex+ch*(t/B-x) := by
    have p := mul_le_mul_of_nonneg_left (ext y (t/B)) (sub_nonneg.2 x1)
    --> p : (t / B - x) * (rexp (-(t / B)) * (1 - (y - t / B))) ≤ (t / B - x) * rexp (-y)
    have q := mul_le_mul_of_nonneg_left (ext x (t/B)) (sub_nonneg.2 x2.le)
    --> q : (y - t / B) * (rexp (-(t / B)) * (1 - (x - t / B))) ≤ (y - t / B) * rexp (-x)
    rw [← sub_le_iff_le_add']; simp only [ch,ex,ce,if_true]; rw [div_mul_eq_mul_div,le_div_iff₀ (by linarith)]; /-> ⊢ (rexp (-(t / B)) - rexp (-x)) * (y - x) ≤ (rexp (-y) - rexp (-x)) * (t / B - x) -/ linear_combination p+q
  have a4 : (e-e1)*exp (-(t/B))≤(e-e1)*(ex+ch*(t/B-x)) := by
    rcases lt_or_ge (c/5) e with ce|ce
    --> ce : c / 5 < e
    · exact mul_le_mul_of_nonneg_left (a3 ce) (sub_nonneg.2 (min_le_left _ _))
    --> ce : e ≤ c / 5
    · rw [show e1=e from min_eq_left ce,sub_self,zero_mul,zero_mul]
  unfold t1 en b0 b1; /-> ⊢ c * boys 0 (node j) - e1 * rexp (-node j) - (e1 * rexp (-node j) - c * boys 1 (node j)) * node j - (e - e1) * (ex - ch * x) + (e1 * rexp (-node j) - c * boys 1 (node j) - (e - e1) * ch) / B * t ≤ Js v b t -/ linear_combination k+a1+a2+a4
lemma rng {x d a:ℝ} (h:|d| ≤ a) : max 0 (|x|-a)^2 ≤ (x+d)^2 ∧ (x+d)^2 ≤ (|x|+a)^2 := by
  rw [← sq_abs (x+d)]; /-> ⊢ max 0 (|x| - a) ^ 2 ≤ |x + d| ^ 2 ∧ |x + d| ^ 2 ≤ (|x| + a) ^ 2 -/ constructor <;> gcongr <;> grind
lemma isq {m r q:ℝ} (a:0 < m) (b:m ≤ r) (c:0 < q) : 1/r ≤ 1/q-(r^2-q^2)/(2*q^3)+(m+2*q)/(m*(m+q)^2)*((r^2-q^2)^2/(2*q^3)) := by
  have d := a.trans_le b
  --> d : 0 < r
  have e (m) (h:0 < m) : (m+2*q)/(m*(m+q)^2)=1/(m+q)^2+2*q/(m*(m+q)^2) := by field_simp
  calc _ = 1/q-(r^2-q^2)/(2*q^3)+(r+2*q)/(r*(r+q)^2)*((r^2-q^2)^2/(2*q^3)) := by field_simp; /-> ⊢ q ^ 3 * 2 * (r + q) ^ 2 = r * (q ^ 2 * 2 - (r ^ 2 - q ^ 2)) * (r + q) ^ 2 + (r ^ 2 - q ^ 2) ^ 2 * (r + q * 2) -/ ring
    _ ≤ _ := by rw [e m a,e r d]; /-> ⊢ … + (1 / (r + q) ^ 2 + 2 * q / (r * (r + q) ^ 2)) * ((r ^ 2 - q ^ 2) ^ 2 / (2 * q ^ 3)) ≤ … + (1 / (m + q) ^ 2 + 2 * q / (m * (m + q) ^ 2)) * ((r ^ 2 - q ^ 2) ^ 2 / (2 * q ^ 3)) -/ gcongr
lemma cost (l x d:ℝ) : l*cos x-l*sin x*d-|l| * d^2/2 ≤ l*cos (x+d) := by
  have t (x d:ℝ) : cos x-sin x*d-d^2/2 ≤ cos (x+d) := by
    have := avd (x,x+d) hasDerivAt_cos (by fun_prop)
    --> this : (((x, x + d).2 - (x, x + d).1) * av (x, x + d) fun x => -sin x) = cos (x, x + d).2 - cos (x, x + d).1
    have l := avle (I:=(0,1)) one_pos (f:=fun t => -sin x*d-d^2*t) (g:=fun t => d* -sin (x+d*t)) fun t h => by
      --> t : ℝ;  h : t ∈ Set.Icc (0, 1).1 (0, 1).2  ⊢ -sin x * d - d ^ 2 * t ≤ d * -sin (x + d * t)
      have := (le_abs_self _).trans ((abs_mul d _).trans_le (mul_le_mul_of_nonneg_left (abs_sin_sub_sin_le (x+d*t) x) (abs_nonneg d)))
      --> this : d * (sin (x + d * t) - sin x) ≤ |d| * |x + d * t - x|
      simp only [add_sub_cancel_left,abs_mul,abs_of_nonneg h.1,← mul_assoc,abs_mul_abs_self] at this; /-> this : d * (sin (x + d * t) - sin x) ≤ d * d * t -/ linarith
    --> l : (av (0, 1) fun t => -sin x * d - d ^ 2 * t) ≤ av (0, 1) fun t => d * -sin (x + d * t)
    rw [avs (by fun_prop) (by fun_prop),avk,avm (f:=fun t => t),avm] at l
    --> l : (-sin x * d - d ^ 2 * av (0, 1) fun t => t) ≤ d * av (0, 1) fun t => -sin (x + d * t)
    simp only [av,add_sub_cancel_left,zero_add,sub_zero,one_mul,integral_id] at l this; /-> l : -sin x * d - d ^ 2 * ((1 ^ 2 - 0 ^ 2) / 2) ≤ d * ∫ (t : ℝ) in 0..1, -sin (x + d * t);  this : d * ∫ (t : ℝ) in 0..1, -sin (x + d * t) = cos (x + d) - cos x -/ linarith
  have u := t (x+π) d
  --> u : cos (x + π) - sin (x + π) * d - d ^ 2 / 2 ≤ cos (x + π + d)
  rw [add_right_comm,cos_add_pi,cos_add_pi,sin_add_pi] at u
  --> u : -cos x - -sin x * d - d ^ 2 / 2 ≤ -cos (x + d)
  have := t x d
  --> this : cos x - sin x * d - d ^ 2 / 2 ≤ cos (x + d)
  rcases abs_cases l with ⟨e,h⟩|⟨e,h⟩ <;> rw [e] <;> nlinarith
def Vh (x:Space) := ∑ n∈range (4), Z n*(‖x-rr n‖^2)⁻¹
lemma Zp (n) : 0 ≤ Z n := by unfold Z; /-> ⊢ 0 ≤ ↑(if n = 0 then 3 else if n = 1 then 8 else if n = 2 then 9 else 1) -/ positivity
def In (I J K:Iv) (x:Space) := x 0∈Set.Icc I.1 I.2 ∧ x 1∈Set.Icc J.1 J.2 ∧ x 2∈Set.Icc K.1 K.2
lemma inab {I:Iv} {x} (h:x∈Set.Icc I.1 I.2) : |x-(I.1+I.2)/2| ≤ (I.2-I.1)/2 := abs_le.2 ⟨by linarith [h.1],by linarith [h.2]⟩
def mid (I:Iv) := (I.1+I.2)/2
def hw (I:Iv) := (I.2-I.1)/2
def AD (I J K:Iv) (f:ℝ→ℝ→ℝ→ℝ) := A3 I J K fun x y z => f (x-mid I) (y-mid J) (z-mid K)
lemma ADe (I J K) {f:ℝ→ℝ→ℝ→ℝ} (k a b c d e g:ℝ) (h:∀ x y z, f x y z+f (-x) (-y) (-z)=2*(k+a*x^2+b*y^2+c*z^2+d*x*y+e*x*z+g*y*z)) (hu:Continuous fun p:ℝ×ℝ×ℝ => f p.1 p.2.1 p.2.2 := by fun_prop) : AD I J K f=k+(a*hw I ^2+b*hw J^2+c*hw K^2)/3 := by
  have : AD I J K f= -AD I J K fun x y z => f x y z-2*(k+a*x^2+b*y^2+c*z^2+d*x*y+e*x*z+g*y*z) := by
    unfold AD A3; refine avo fun x => ?_; refine avo fun y => ?_; refine avo fun z => ?_
    --> x y z : ℝ
    --> ⊢ (fun x y z => f (x - mid I) (y - mid J) (z - mid K)) (I.1 + I.2 - x) (J.1 + J.2 - y) (K.1 + K.2 - z) = -(fun x y z => (fun x y z => …) (x - mid I) (y - mid J) (z - mid K)) x y z
    have (I:Iv) (x) : I.1+I.2-x-mid I= -(x-mid I) := by unfold mid; /-> ⊢ I.1 + I.2 - x - (I.1 + I.2) / 2 = -(x - (I.1 + I.2) / 2) -/ ring
    simp only [this,← h]; /-> ⊢ f (-(x - mid I)) (-(y - mid J)) (-(z - mid K)) = -(… - (f (x - mid I) (y - mid J) (z - mid K) + f (-(x - mid I)) (-(y - mid J)) (-(z - mid K)))) -/ ring
  simp (disch:=fun_prop) only [AD,A3,mid,hw,↓av1,↓av2,avk,ava,avs,avm,avr] at this ⊢; linarith
def Eff (I J K:Iv) (p:Space→ℝ) (L W:ℝ) := ∀ u, Continuous u → W*E3 I J K u^2 ≤ E3 I J K (fun x => p x*u x^2)+L*(E3 I J K (fun x => u x^2)-E3 I J K u^2)
lemma eff {I J K:Iv} (a:I.1 < I.2) (b:J.1 < J.2) (c:K.1 < K.2) {f g:ℝ→ℝ→ℝ→ℝ} {w L:ℝ} (l:0 < w+L) (m:ℝ) (h:∀ x y z, |x| ≤ hw I → |y| ≤ hw J → |z| ≤ hw K → w ≤ f x y z ∧ (f x y z-m)^2 ≤ g x y z)
    (hf:Continuous fun p:ℝ×ℝ×ℝ => f p.1 p.2.1 p.2.2 := by fun_prop) (hg:Continuous fun p:ℝ×ℝ×ℝ => g p.1 p.2.1 p.2.2 := by fun_prop) :
    Eff I J K (fun x => f (x 0-mid I) (x 1-mid J) (x 2-mid K)) L (AD I J K f-AD I J K g/(w+L)) := by
  intro u hu
  --> u : Space → ℝ;  hu : Continuous u
  --> ⊢ (AD I J K f - AD I J K g / (w + L)) * E3 I J K u ^ 2 ≤ (E3 I J K fun x => … x * u x ^ 2) + L * ((E3 I J K fun x => u x ^ 2) - E3 I J K u ^ 2)
  have (t:ℝ) := A3le a b c (fun x y z => t^2*f (x-mid I) (y-mid J) (z-mid K)-t^2/(w+L)*g (x-mid I) (y-mid J) (z-mid K)+2*(m+L)*t*(u (pt x y z)-t)+L*t^2) (fun x y z => f (x-mid I) (y-mid J) (z-mid K)*u (pt x y z)^2+L*u (pt x y z)^2) fun x a y b z c => by
    --> t x : ℝ;  a : x ∈ Set.Icc I.1 I.2;  y : ℝ;  b : y ∈ Set.Icc J.1 J.2;  z : ℝ;  c : z ∈ Set.Icc K.1 K.2
    --> ⊢ t ^ 2 * f (x - mid I) (y - mid J) (z - mid K) - t ^ 2 / (w + L) * g (x - mid I) (y - mid J) (z - mid K) + 2 * (m + L) * t * (u (pt x y z) - t) + L * t ^ 2 ≤ f (x - mid I) (y - mid J) (z - mid K) * u (pt x y z) ^ 2 + L * u (pt x y z) ^ 2
    obtain ⟨p,q⟩ := h (x-mid I) (y-mid J) (z-mid K) (inab a) (inab b) (inab c)
    --> p : w ≤ f (x - mid I) (y - mid J) (z - mid K)
    --> q : (f (x - mid I) (y - mid J) (z - mid K) - m) ^ 2 ≤ g (x - mid I) (y - mid J) (z - mid K)
    generalize f _ _ _=F at p q ⊢; generalize g _ _ _=G at q ⊢; generalize u _=U
    --> F : ℝ;  p : w ≤ F;  G : ℝ;  q : (F - m) ^ 2 ≤ G;  U : ℝ
    --> ⊢ t ^ 2 * F - t ^ 2 / (w + L) * G + 2 * (m + L) * t * (U - t) + L * t ^ 2 ≤ F * U ^ 2 + L * U ^ 2
    field_simp
    --> ⊢ t * (t * (F * (w + L) - G) + (w + L) * 2 * (m + L) * (U - t) + t * L * (w + L)) ≤ (w + L) * U ^ 2 * (F + L)
    linarith only [sq_nonneg ((w+L)*(U-t)+(F-m)*t),mul_nonneg (sq_nonneg t) (sub_nonneg.2 q),mul_nonneg (mul_nonneg l.le (sub_nonneg.2 p)) (sq_nonneg (U-t))]
  --> this : ∀ (t : ℝ), (A3 I J K fun x y z => t ^ 2 * f (x - mid I) (y - mid J) (z - mid K) - t ^ 2 / (w + L) * g (x - mid I) (y - mid J) (z - mid K) + 2 * (m + L) * t * (u (pt x y z) - t) + L * t ^ 2) ≤ A3 I J K fun x y z => f (x - mid I) (y - mid J) (z - mid K) * u (pt x y z) ^ 2 + L * u (pt x y z) ^ 2
  simp only [A3] at this; avn at this
  have := this (E3 I J K u)
  simp only [E3,AD,A3,pt0,pt1,pt2] at this ⊢; linear_combination this
lemma lin3 {x y z a b c:ℝ} (p:|x| ≤ a) (q:|y| ≤ b) (r:|z| ≤ c) (u v w:ℝ) : |u*x+v*y+w*z| ≤ |u| * a+|v| * b+|w| * c := (abs_add_three _ _ _).trans (by simp only [abs_mul]; /-> ⊢ |u| * |x| + |v| * |y| + |w| * |z| ≤ |u| * a + |v| * b + |w| * c -/ gcongr)
lemma cellb {I J K:Iv} (l q0 qx qy qz q2:ℝ) (F:ℕ→ℝ→ℝ) (hF:∀ w L, F w L=cell w L l q0 qx qy qz q2 (mid I) (mid J) (mid K) (hw I) (hw J) (hw K)) :
    ∃ p:Space→ℝ, Continuous p ∧ (∀ x, In I J K x → F 0 0 ≤ p x ∧ p x ≤ q0+qx*x 0+qy*x 1+qz*x 2+q2*‖x‖^2+l*cos (1.4*x 0)-Vn x+Vh x/420000) ∧ 0 ≤ F 1 0 ∧ (I.1 < I.2 → J.1 < J.2 → K.1 < K.2 → Eff I J K p (F 1 0) (F 2 (F 1 0))) := by
  unfold cell at hF; simp -zeta only [sqE] at hF
  extract_lets DD tm r0 e c0 c1 c3 w0 gx gy gz A k lo hi cu wm V g at hF
  --> DD : ℝ;  tm r0 e c0 c1 c3 : ℕ → ℝ;  w0 gx gy gz A k lo hi cu wm V g : ℝ
  --> hF : ∀ (w : ℕ) (L : ℝ), F w L = if w = 0 then wm else if w = 1 then max 0 (2e-2 + min (0.1 / DD) (1.2 * g / (1.2 + 7.5 * g / (g + 60))) - wm) else w0 + (A * DD - k * hw I * hw I - ∑ x ∈ range 4, c3 x * (((mid I - R x 0) * hw I) ^ 2 + ((mid J - R x 1) * hw J) ^ 2 + ((mid K - R x 2) * hw K) ^ 2)) / 3 - V / (wm + L)
  let dt (n) (x y z:ℝ) := (mid I-R n 0)*x+(mid J-R n 1)*y+(mid K-R n 2)*z
  let cb (x y z:ℝ) := (∑ n∈range (4), c3 n*dt n x y z)*(x^2+y^2+z^2)
  let evn (x y z:ℝ) := A*(x^2+y^2+z^2)-k*x^2-∑ n∈range (4), c3 n*dt n x y z^2
  let f (x y z:ℝ) := w0+(gx*x+gy*y+gz*z)-cb x y z+evn x y z
  have D0 : 0 ≤ DD := by simp only [DD,← sq]; /-> ⊢ 0 ≤ hw I ^ 2 + hw J ^ 2 + hw K ^ 2 -/ positivity
  have c30 (n) : 0 ≤ c3 n := by have := Zp n; simp only [c3,c1,r0]; /-> this : 0 ≤ Z n  ⊢ 0 ≤ if tm n ≤ DD / 7 then 0 else (2 * if tm n ≤ DD / 7 then 0 else Z n / √((mid I - R n 0) ^ 2 + (mid J - R n 1) ^ 2 + (mid K - R n 2) ^ 2) ^ 3) * ((√(tm n) + 2 * √((mid I - R n 0) ^ 2 + (mid J - R n 1) ^ 2 + (mid K - R n 2) ^ 2)) / (√(tm n) * (√(tm n) + √((mid I - R n 0) ^ 2 + (mid J - R n 1) ^ 2 + (mid K - R n 2) ^ 2)) ^ 2)) -/ positivity
  have sl {x a:ℝ} (h:|x| ≤ a) : x^2 ≤ a^2 := by rw [← sq_abs]; /-> ⊢ |x| ^ 2 ≤ a ^ 2 -/ gcongr
  have bd {x y z} (a:|x| ≤ hw I) (b:|y| ≤ hw J) (c:|z| ≤ hw K) : x^2+y^2+z^2 ≤ DD ∧ |cb x y z| ≤ cu ∧ -lo ≤ evn x y z ∧ evn x y z ≤ hi ∧ wm ≤ f x y z := by
    have s : x^2+y^2+z^2 ≤ DD := by unfold DD; /-> ⊢ x ^ 2 + y ^ 2 + z ^ 2 ≤ hw I * hw I + hw J * hw J + hw K * hw K -/ linarith only [sl a,sl b,sl c]
    have s0 : 0 ≤ x^2+y^2+z^2 := by positivity
    have d (n) : |dt n x y z| ≤ e n := lin3 a b c _ _ _
    have u : |cb x y z| ≤ cu := norm_mul_le_of_le (α:=ℝ) ((abs_sum_le_sum_abs _ _).trans (sle fun n _ => norm_mul_le_of_le (α:=ℝ) (abs_of_nonneg (c30 n)).le (d n))) ((abs_of_nonneg s0).trans_le s)
    have k0 : 0 ≤ k := by positivity
    have v : -lo ≤ evn x y z := by
      unfold lo evn; /-> ⊢ -(max 0 (-A) * DD + k * hw I * hw I + ∑ x ∈ range 4, c3 x * e x ^ 2) ≤ A * (x ^ 2 + y ^ 2 + z ^ 2) - k * x ^ 2 - ∑ n ∈ range 4, c3 n * dt n x y z ^ 2 -/ linarith only [sle (n:=4) fun n _ => mul_le_mul_of_nonneg_left (sl (d n)) (c30 n),mul_le_mul_of_nonneg_left (sl a) k0,mul_le_mul (le_max_right 0 (-A)) s s0 (le_max_left _ _)]
    refine ⟨s,u,v,?_,?_⟩
    --> ⊢ evn x y z ≤ hi
    · unfold hi evn; /-> ⊢ A * (x ^ 2 + y ^ 2 + z ^ 2) - k * x ^ 2 - ∑ n ∈ range 4, c3 n * dt n x y z ^ 2 ≤ max 0 A * DD -/ linarith only [sum_nonneg (s:=range 4) fun n _ => mul_nonneg (c30 n) (sq_nonneg (dt n x y z)),mul_nonneg k0 (sq_nonneg x),mul_le_mul (le_max_right 0 A) s s0 (le_max_left _ _)]
    --> ⊢ wm ≤ f x y z
    · unfold wm f; /-> ⊢ w0 - |gx| * hw I - |gy| * hw J - |gz| * hw K - lo - cu ≤ w0 + (gx * x + gy * y + gz * z) - cb x y z + evn x y z -/ linarith only [v,(abs_le.1 u).2,(abs_le.1 (lin3 a b c gx gy gz)).1]
  refine ⟨fun x => f (x 0-mid I) (x 1-mid J) (x 2-mid K),by simp only [f,cb,evn,dt]; fun_prop,fun P ⟨a,b,c⟩ => ?_,by rw [hF]; exact le_max_left _ _,fun a b c => ?_⟩
  --> P : Space;  x✝ : In I J K P;  a : P.ofLp 0 ∈ Set.Icc I.1 I.2;  b : P.ofLp 1 ∈ Set.Icc J.1 J.2
  --> c : P.ofLp 2 ∈ Set.Icc K.1 K.2
  --> ⊢ F 0 0 ≤ (fun x => f (x.ofLp 0 - mid I) (x.ofLp 1 - mid J) (x.ofLp 2 - mid K)) P ∧ (fun x => f (x.ofLp 0 - mid I) (x.ofLp 1 - mid J) (x.ofLp 2 - mid K)) P ≤ q0 + qx * P.ofLp 0 + qy * P.ofLp 1 + qz * P.ofLp 2 + q2 * ‖P‖ ^ 2 + l * cos (1.4 * P.ofLp 0) - Vn P + Vh P / 420000
  · obtain ⟨x,hx,a⟩ : ∃ x, P 0=mid I+x ∧ |x| ≤ hw I := ⟨P 0-mid I,by ring,inab a⟩
    obtain ⟨y,hy,b⟩ : ∃ x, P 1=mid J+x ∧ |x| ≤ hw J := ⟨P 1-mid J,by ring,inab b⟩
    obtain ⟨z,hz,c⟩ : ∃ x, P 2=mid K+x ∧ |x| ≤ hw K := ⟨P 2-mid K,by ring,inab c⟩
    simp only [hx,hy,hz,add_sub_cancel_left,nsq,Fin.sum_univ_three]
    --> ⊢ F 0 0 ≤ f x y z ∧ f x y z ≤ q0 + qx * (mid I + x) + qy * (mid J + y) + qz * (mid K + z) + q2 * ((mid I + x) ^ 2 + (mid J + y) ^ 2 + (mid K + z) ^ 2) + l * cos (1.4 * (mid I + x)) - Vn P + Vh P / 420000
    refine ⟨by rw [hF]; exact (bd a b c).2.2.2.2,?_⟩
    --> ⊢ f x y z ≤ q0 + qx * (mid I + x) + qy * (mid J + y) + qz * (mid K + z) + q2 * ((mid I + x) ^ 2 + (mid J + y) ^ 2 + (mid K + z) ^ 2) + l * cos (1.4 * (mid I + x)) - Vn P + Vh P / 420000
    have N (n) : Z n*(1/‖P-rr n‖) ≤ Z n*(‖P-rr n‖^2)⁻¹/420000+c0 n-c1 n*(dt n x y z+(x^2+y^2+z^2)/2)+c3 n*(dt n x y z^2+(dt n x y z+DD/4)*(x^2+y^2+z^2)) := by
      by_cases t : tm n ≤ DD/7
      --> t : tm n ≤ DD / 7
      · simp only [c0,c1,c3,t,if_true]; /-> ⊢ Z n * (1 / ‖P - rr n‖) ≤ Z n * (‖P - rr n‖ ^ 2)⁻¹ / 420000 + 105100 * Z n - 0 * … + 0 * … -/ linear_combination (1/420000)*mul_nonneg (Zp n) (sq_nonneg (‖P-rr n‖⁻¹-210000))+100*Zp n
      --> t : ¬tm n ≤ DD / 7
      have t0 : 0 < tm n := by linarith only [t,D0]
      have r : ‖P-rr n‖^2=(mid I-R n 0+x)^2+(mid J-R n 1+y)^2+(mid K-R n 2+z)^2 := by simp [nsq,Fin.sum_univ_three,rr,hx,hy,hz,add_sub_right_comm]
      have m {x y z} (a:|x| ≤ hw I) (b:|y| ≤ hw J) (c:|z| ≤ hw K) : tm n ≤ (mid I-R n 0+x)^2+(mid J-R n 1+y)^2+(mid K-R n 2+z)^2 := add_le_add (add_le_add (rng a).1 (rng b).1) (rng c).1
      have zz {x a:ℝ} (h:|x| ≤ a) : |(0:ℝ)| ≤ a := by simpa using (abs_nonneg x).trans h
      have q := t0.trans_le (m (zz a) (zz b) (zz c)); simp only [add_zero] at q
      --> q : 0 < (mid I - R n 0) ^ 2 + (mid J - R n 1) ^ 2 + (mid K - R n 2) ^ 2
      have i := mul_le_mul_of_nonneg_left (isq (r:=‖P-rr n‖) (q:=r0 n) (sqrt_pos.2 t0) (sqrt_le_iff.2 ⟨norm_nonneg _,r ▸ m a b c⟩) (sqrt_pos.2 q)) (Zp n)
      --> i : Z n * (1 / ‖P - rr n‖) ≤ Z n * (1 / r0 n - (‖P - rr n‖ ^ 2 - r0 n ^ 2) / (2 * r0 n ^ 3) + (√(tm n) + 2 * r0 n) / (√(tm n) * (√(tm n) + r0 n) ^ 2) * ((‖P - rr n‖ ^ 2 - r0 n ^ 2) ^ 2 / (2 * r0 n ^ 3)))
      rw [show ‖P-rr n‖^2-r0 n^2=2*dt n x y z+(x^2+y^2+z^2) by simp only [r,r0,sq_sqrt q.le,dt]; ring] at i
      --> i : Z n * (1 / ‖P - rr n‖) ≤ Z n * (1 / r0 n - (2 * dt n x y z + (x ^ 2 + y ^ 2 + z ^ 2)) / (2 * r0 n ^ 3) + … * ((2 * dt n x y z + (x ^ 2 + y ^ 2 + z ^ 2)) ^ 2 / (2 * r0 n ^ 3)))
      have j : 0 ≤ Z n*(‖P-rr n‖^2)⁻¹ := mul_nonneg (Zp n) (by positivity)
      have w : 0 ≤ c3 n*((DD-(x^2+y^2+z^2))*(x^2+y^2+z^2)) := mul_nonneg (c30 n) (mul_nonneg (sub_nonneg.2 (bd a b c).1) (by positivity))
      simp only [c0,c1,c3,t,if_false] at w ⊢
      --> w : 0 ≤ 2 * (Z n / r0 n ^ 3) * ((√(tm n) + 2 * r0 n) / (√(tm n) * (√(tm n) + r0 n) ^ 2)) * …
      --> ⊢ Z n * (1 / ‖P - rr n‖) ≤ Z n * (‖P - rr n‖ ^ 2)⁻¹ / 420000 + Z n / r0 n - Z n / r0 n ^ 3 * … + 2 * (Z n / r0 n ^ 3) * ((√(tm n) + 2 * r0 n) / (√(tm n) * (√(tm n) + r0 n) ^ 2)) * …
      linear_combination i+j/420000+w/4
    have C := cost l (1.4*mid I) (1.4*x); rw [← mul_add] at C
    --> C : l * cos (1.4 * mid I) - l * sin (1.4 * mid I) * (1.4 * x) - |l| * (1.4 * x) ^ 2 / 2 ≤ l * cos (1.4 * (mid I + x))
    simp only [f,cb,evn,w0,gx,gy,gz,A,k,Vn,Vh,sum_range_succ,sum_range_zero,dt] at N ⊢
    --> N : ∀ (n : ℕ), Z n * (1 / ‖P - rr n‖) ≤ … - c1 n * ((mid I - R n 0) * x + (mid J - R n 1) * y + (mid K - R n 2) * z + (x ^ 2 + y ^ 2 + z ^ 2) / 2) + c3 n * (((mid I - R n 0) * x + (mid J - R n 1) * y + (mid K - R n 2) * z) ^ 2 + ((mid I - R n 0) * x + (mid J - R n 1) * y + (mid K - R n 2) * z + DD / 4) * (x ^ 2 + y ^ 2 + z ^ 2))
    --> ⊢ (long)
    linear_combination C+N 0+N 1+N 2+N 3
  --> a : I.1 < I.2;  b : J.1 < J.2;  c : K.1 < K.2
  --> ⊢ Eff I J K (fun x => f (x.ofLp 0 - mid I) (x.ofLp 1 - mid J) (x.ofLp 2 - mid K)) (F 1 0) (F 2 (F 1 0))
  have L : 0 < wm+F 1 0 := by
    rw [hF]; simp only [one_ne_zero,if_true,if_false]
    --> ⊢ 0 < wm + max 0 (2e-2 + min (0.1 / DD) (1.2 * g / (1.2 + 7.5 * g / (g + 60))) - wm)
    have : 0 ≤ min (0.1/DD) (1.2*g/(1.2+7.5*g/(g+60))) := by positivity
    generalize min (0.1/DD) _=m at this ⊢; /-> m : ℝ;  this : 0 ≤ m  ⊢ 0 < wm + max 0 (2e-2 + m - wm) -/ linarith only [this,le_max_right 0 (0.02+m-wm)]
  have H := eff a b c (f:=f) (g:=fun x y z => 5*cu^2+1.25*(gx*x+gy*y+gz*z)^2+((lo+hi)/2)^2+2*(gx*x+gy*y+gz*z-cb x y z)*(evn x y z-(hi-lo)/2)) L (w0+(hi-lo)/2) (fun x y z a b c => by
    --> x y z : ℝ;  a : |x| ≤ hw I;  b : |y| ≤ hw J;  c : |z| ≤ hw K
    --> ⊢ wm ≤ f x y z ∧ (f x y z - (w0 + (hi - lo) / 2)) ^ 2 ≤ 5 * cu ^ 2 + 1.25 * (gx * x + gy * y + gz * z) ^ 2 + ((lo + hi) / 2) ^ 2 + 2 * (gx * x + gy * y + gz * z - cb x y z) * (evn x y z - (hi - lo) / 2)
    obtain ⟨_,p,q,r,s⟩ := bd a b c
    --> left✝ : x ^ 2 + y ^ 2 + z ^ 2 ≤ DD;  p : |cb x y z| ≤ cu;  q : -lo ≤ evn x y z;  r : evn x y z ≤ hi
    --> s : wm ≤ f x y z
    refine ⟨s,?_⟩; unfold f
    --> ⊢ (w0 + (gx * x + gy * y + gz * z) - cb x y z + evn x y z - (w0 + (hi - lo) / 2)) ^ 2 ≤ …
    linear_combination 5*sl p+mul_nonneg (sub_nonneg.2 q) (sub_nonneg.2 r)+sq_nonneg ((gx*x+gy*y+gz*z)/2+2*cb x y z)) (by simp only [f,cb,evn,dt]; fun_prop) (by simp only [cb,evn,dt]; fun_prop)
  --> H : Eff I J K (fun x => f (x.ofLp 0 - mid I) (x.ofLp 1 - mid J) (x.ofLp 2 - mid K)) (F 1 0) (AD I J K f - (AD I J K fun x y z => 5 * cu ^ 2 + 1.25 * (gx * x + gy * y + gz * z) ^ 2 + ((lo + hi) / 2) ^ 2 + 2 * (gx * x + gy * y + gz * z - cb x y z) * (evn x y z - (hi - lo) / 2)) / (wm + F 1 0))
  have o1 (x y z) : cb (-x) (-y) (-z)= -cb x y z := by simp only [cb,dt,sum_range_succ,sum_range_zero]; ring
  have o2 (x y z) : evn (-x) (-y) (-z)=evn x y z := by simp only [evn,dt,sum_range_succ,sum_range_zero]; ring
  let M (p q:ℝ) (i j) := ∑ n∈range (4), c3 n*(p-R n i)*(q-R n j)
  rw [ADe I J K (f:=f) w0 (A-k-M (mid I) (mid I) 0 0) (A-M (mid J) (mid J) 1 1) (A-M (mid K) (mid K) 2 2) (-2*M (mid I) (mid J) 0 1) (-2*M (mid I) (mid K) 0 2) (-2*M (mid J) (mid K) 1 2) (fun x y z => by simp only [f,o1,evn,dt,M,sum_range_succ,sum_range_zero]; ring) (by simp only [f,cb,evn,dt]; /-> ⊢ Continuous fun p => w0 + (gx * p.1 + gy * p.2.1 + gz * p.2.2) - (∑ x ∈ range 4, c3 x * ((mid I - R x 0) * p.1 + (mid J - R x 1) * p.2.1 + (mid K - R x 2) * p.2.2)) * (p.1 ^ 2 + p.2.1 ^ 2 + p.2.2 ^ 2) + (A * (p.1 ^ 2 + p.2.1 ^ 2 + p.2.2 ^ 2) - k * p.1 ^ 2 - ∑ x ∈ range 4, c3 x * ((mid I - R x 0) * p.1 + (mid J - R x 1) * p.2.1 + (mid K - R x 2) * p.2.2) ^ 2) -/ fun_prop),
    ADe I J K (5*cu^2+((lo+hi)/2)^2) (1.25*gx^2) (1.25*gy^2) (1.25*gz^2) (2.5*gx*gy) (2.5*gx*gz) (2.5*gy*gz) (fun x y z => by simp only [o1,o2]; ring) (by simp only [cb,evn,dt]; fun_prop)] at H
  --> H : Eff I J K … (F 1 0) (w0 + ((A - k - M (mid I) (mid I) 0 0) * hw I ^ 2 + (A - M (mid J) (mid J) 1 1) * hw J ^ 2 + (A - M (mid K) (mid K) 2 2) * hw K ^ 2) / 3 - (5 * cu ^ 2 + ((lo + hi) / 2) ^ 2 + (1.25 * gx ^ 2 * hw I ^ 2 + 1.25 * gy ^ 2 * hw J ^ 2 + 1.25 * gz ^ 2 * hw K ^ 2) / 3) / (wm + F 1 0))
  refine Eq.subst (motive:=Eff I J K _ _) ?_ H
  --> ⊢ w0 + ((A - k - M (mid I) (mid I) 0 0) * hw I ^ 2 + (A - M (mid J) (mid J) 1 1) * hw J ^ 2 + (A - M (mid K) (mid K) 2 2) * hw K ^ 2) / 3 - (5 * cu ^ 2 + ((lo + hi) / 2) ^ 2 + (1.25 * gx ^ 2 * hw I ^ 2 + 1.25 * gy ^ 2 * hw J ^ 2 + 1.25 * gz ^ 2 * hw K ^ 2) / 3) / (wm + F 1 0) = F 2 (F 1 0)
  rw [hF 2,if_neg (by omega),if_neg (by omega)]; simp only [M,V,DD,sum_range_succ,sum_range_zero]; ring
end P
end
end
section
open MeasureTheory Finset Real Filter Topology
set_option maxHeartbeats 1000000
noncomputable section
namespace P
open Numerics hiding sq
def Rf : Space ≃ₗᵢ[ℝ] Space := .piLpCongrRight 2 fun k => if k=2 then .neg ℝ else .refl ℝ ℝ
@[simp] lemma Rfe (x k) : Rf x k=if k=2 then -x k else x k := by by_cases h:k=2 <;> simp [Rf,h]
@[simp] lemma RR (x) : Rf (Rf x)=x := by ext k; fin_cases k <;> simp
lemma HI.rf {f:Space→ℝ} {a} (h:HI f a) : HI (fun x => f (Rf x)) a := h.comp Rf.toMeasurableEquiv Rf.measurePreserving
lemma Sm.rf {u:Space→ℝ} (h:Sm u) : Sm fun x => u (Rf x) := ⟨h.d.comp Rf.contDiff,h.s.comp_homeomorph Rf.toHomeomorph⟩
lemma Sm.rd {u:Space→ℝ} (h:Sm u) (k x) : pd (fun x => u (Rf x)) k x=(if k=2 then -1 else 1)*pd u k (Rf x) := by
  have : fderiv ℝ (fun x => u (Rf x)) x=_ := ((h.at _).comp x Rf.hasFDerivAt).fderiv
  --> this : fderiv ℝ (fun x => u (Rf x)) x = fderiv ℝ u (Rf x) ∘SL ↑↑Rf
  rw [pd,this,pd,← smul_eq_mul,← map_smul]; refine congrArg (fderiv ℝ u (Rf x)) ?_
  --> ⊢ ↑↑↑Rf (ev k) = (if k = 2 then -1 else 1) • ev k
  ext j; /-> j : Fin 3  ⊢ (↑↑↑Rf (ev k)).ofLp j = ((if k = 2 then -1 else 1) • ev k).ofLp j -/ fin_cases k <;> fin_cases j <;> simp [ev]
lemma Sm.lin {u v:Space→ℝ} (h:Sm u) (k:Sm v) (c:ℝ) : Sm (fun x => u x+c*v x) ∧ ∀ j x, pd (fun x => u x+c*v x) j x=pd u j x+c*pd v j x :=
  ⟨⟨h.d.add (contDiff_const.mul k.d),h.s.add k.s.mul_left⟩,fun j x => by rw [pd,((h.at x).fun_add ((k.at x).const_mul c)).fderiv]; /-> ⊢ (fderiv ℝ u x + c • fderiv ℝ v x) (ev j) = pd u j x + c * pd v j x -/ rfl⟩
lemma g2e (u x) : g2 u x=pd u 0 x^2+pd u 1 x^2+pd u 2 x^2 := Fin.sum_univ_three _
lemma Sm.gc {u} (h:Sm u) : Continuous (P.g2 u) := continuous_finsetSum _ fun k _ => (h.pc k).pow 2
def IX (s d i:ℕ) : Iv := (X s d i,X s d (i+1))
def IY (s d i:ℕ) : Iv := (Y s d i,Y s d (i+1))
def EX (s:ℕ) (u:Space→ℝ) : V3 := fun i j k => E3 (IX s 0 i) (IX s 1 j) (IX s 2 k) u
abbrev PF := ℕ→ℕ→ℕ→Space→ℝ
def pw (s:ℕ) (F:PF) (x:Space) := SF s fun i j k => ind (IX s 0 i) (x 0)*(ind (IX s 1 j) (x 1)*(ind (IX s 2 k) (x 2)*F i j k x))
lemma loc {f:ℕ→ℝ} {n x} (a:f 0 < x) (b:x ≤ f n) : ∃ i < n, f i < x ∧ x ≤ f (i+1) := by
  induction n with
  | zero => linarith
  | succ n ih => rcases le_or_gt x (f n) with c|c
                 · obtain ⟨i,p,q⟩ := ih c; exact ⟨i,by omega,q⟩
                 · exact ⟨n,by omega,c,b⟩
def Bo (s d) (x:ℝ) := X s d 0 < x ∧ x ≤ X s d (nf s d)
def cv (s a:ℕ) : Space := !₂[cc s a 0,cc s a 1,cc s a 2]
def Ph (s) (v:ℝ) (x:Space) := ∑ a∈range (nq), cq s a*Js v (cb s a) (‖x-cv s a‖^2)-selfe v
def Wt (s v x) := Ph s v x-mu s-Vn x+Vh x/420000
def Wc (s) (x:Space) := lam s*cos (1.4*x 0)
def Fx (s) (x:Space) := fa s/2*sin (1.4*x 0)
def Dx (s) (u:Space→ℝ) (x:Space) := 0.7*fa s*cos (1.4*x 0)*u x^2+Fx s x*(2*u x*pd u 0 x)
lemma Fxd (s x) : HasDerivAt (fun x => fa s/2*sin (1.4*x)) (0.7*fa s*cos (1.4*x)) x := ((((hasDerivAt_id' x).const_mul 1.4).sin).const_mul _).congr_deriv (by ring)
lemma DxI (s) {u} (h:Sm u) : HI (Dx s u) 0 := (ibp (f:=Fx s) (by unfold Fx; fun_prop) h 0).cg (fun x => by
  --> ⊢ Dx s u x = pd (Fx s) 0 x * u x ^ 2 + Fx s x * (2 * u x * pd u 0 x)
  have q := (Fxd s (x 0)).comp_hasFDerivAt x (cod 0 x)
  --> q : HasFDerivAt ((fun x => fa s / 2 * sin (1.4 * x)) ∘ fun x => x.ofLp 0) ((0.7 * fa s * cos (1.4 * x.ofLp 0)) • EuclideanSpace.proj 0) x
  have : fderiv ℝ (Fx s) x=_ := q.fderiv
  --> this : fderiv ℝ (Fx s) x = (0.7 * fa s * cos (1.4 * x.ofLp 0)) • EuclideanSpace.proj 0
  simp [Dx,pd,this,ev]) rfl
def Hf (s) (p:PF) (u:Space→ℝ) := SF s fun i j k => vol s i j k*EX s (fun x => 0.4998*g2 u x+p i j k x*u x^2) i j k
variable (h:Facts) {s:ℕ} (hs:s < 2)
include h hs
lemma Xmo {d i j} (a:i ≤ j) (b:j ≤ nf s d) (c:d < 3) : X s d i ≤ X s d j := by
  induction j,a using Nat.le_induction with
  --> b : i ≤ nf s d  ⊢ X s d i ≤ X s d i
  | base => rfl
  --> ih : j ≤ nf s d → X s d i ≤ X s d j;  b : j + 1 ≤ nf s d  ⊢ X s d i ≤ X s d (j + 1)
  | succ j _ ih => exact (ih (by omega)).trans (Xlt h hs b c).le
lemma pw1 (d) (c:d < 3) (x) : (Bo s d x ∧ ∃ i < nf s d, x∈Set.Icc (IX s d i).1 (IX s d i).2 ∧ ∀ f:ℕ→ℝ, ∑ j∈range (nf s d), ind (IX s d j) x*f j=f i) ∨ (¬Bo s d x ∧ ∀ f:ℕ→ℝ, ∑ j∈range (nf s d), ind (IX s d j) x*f j=0) := by
  by_cases b : Bo s d x
  --> b : Bo s d x
  · obtain ⟨i,p,q,r⟩ := loc b.1 b.2
    --> i : ℕ;  p : i < nf s d;  q : X s d i < x;  r : x ≤ X s d (i + 1)
    refine .inl ⟨b,i,p,⟨q.le,r⟩,fun f => ?_⟩
    --> f : ℕ → ℝ  ⊢ ∑ j ∈ range (nf s d), ind (IX s d j) x * f j = f i
    rw [sum_eq_single_of_mem i (by simpa)]
    --> ⊢ ind (IX s d i) x * f i = f i
    · simp [ind,IX,q,r]
    --> ⊢ ∀ b ∈ range (nf s d), b ≠ i → ind (IX s d b) x * f b = 0
    refine fun j k ne => mul_eq_zero_of_left (if_neg fun ⟨u,v⟩ => ?_) _
    --> j : ℕ;  k : j ∈ range (nf s d);  ne : j ≠ i;  x✝ : x ∈ Set.Ioc (IX s d j).1 (IX s d j).2
    --> u : (IX s d j).1 < x;  v : x ≤ (IX s d j).2  ⊢ False
    rcases lt_or_gt_of_ne ne with l|l
    --> l : j < i
    · exact q.not_ge (v.trans (Xmo h hs l p.le c))
    --> l : i < j
    · exact u.not_ge (r.trans (Xmo h hs l (mem_range.1 k).le c))
  --> b : ¬Bo s d x
  exact .inr ⟨b,fun f => sum_eq_zero fun j k => mul_eq_zero_of_left (if_neg fun ⟨u,v⟩ => b ⟨(Xmo h hs j.zero_le (mem_range.1 k).le c).trans_lt u,v.trans (Xmo h hs (mem_range.1 k) le_rfl c)⟩) _⟩
lemma X20 : X s 2 0=0 := by simp [X,F2 h s hs]
lemma pwc (x:Space) : (0 < x 2 ∧ ∃ i < nf s 0, ∃ j < nf s 1, ∃ k < nf s 2, In (IX s 0 i) (IX s 1 j) (IX s 2 k) x ∧ ∀ F, pw s F x=F i j k x) ∨ (¬(Bo s 0 (x 0) ∧ Bo s 1 (x 1) ∧ Bo s 2 (x 2)) ∧ ∀ F, pw s F x=0) := by
  simp only [pw,SF,S3,← mul_sum]
  rcases (pw1 h hs 0 (by omega) (x 0)).symm with ⟨a,e⟩|⟨_,i,a,a',e⟩
  --> a : ¬Bo s 0 (x.ofLp 0);  e : ∀ (f : ℕ → ℝ), ∑ j ∈ range (nf s 0), ind (IX s 0 j) (x.ofLp 0) * f j = 0
  --> ⊢ (long)
  · right; /-> ⊢ … ∧ ∀ (F : PF), ∑ x_1 ∈ range (nf s 0), ind (IX s 0 x_1) (x.ofLp 0) * ∑ i ∈ range (nf s 1), ind (IX s 1 i) (x.ofLp 1) * ∑ i_1 ∈ range (nf s 2), ind (IX s 2 i_1) (x.ofLp 2) * F x_1 i i_1 x = 0 -/ simp [a,e]
  --> left✝ : Bo s 0 (x.ofLp 0);  i : ℕ;  a : i < nf s 0;  a' : x.ofLp 0 ∈ Set.Icc (IX s 0 i).1 (IX s 0 i).2
  --> e : ∀ (f : ℕ → ℝ), ∑ j ∈ range (nf s 0), ind (IX s 0 j) (x.ofLp 0) * f j = f i  ⊢ (long)
  rcases (pw1 h hs 1 (by omega) (x 1)).symm with ⟨a,e⟩|⟨_,j,b,b',f⟩
  --> a : ¬Bo s 1 (x.ofLp 1);  e : ∀ (f : ℕ → ℝ), ∑ j ∈ range (nf s 1), ind (IX s 1 j) (x.ofLp 1) * f j = 0
  --> ⊢ (long)
  · right; simp [a,e]
  --> left✝ : Bo s 1 (x.ofLp 1);  j : ℕ;  b : j < nf s 1;  b' : x.ofLp 1 ∈ Set.Icc (IX s 1 j).1 (IX s 1 j).2
  --> f : ∀ (f : ℕ → ℝ), ∑ j ∈ range (nf s 1), ind (IX s 1 j) (x.ofLp 1) * f j = f j  ⊢ (long)
  rcases (pw1 h hs 2 (by omega) (x 2)).symm with ⟨a,e⟩|⟨z,k,c,c',g⟩
  --> a : ¬Bo s 2 (x.ofLp 2);  e : ∀ (f : ℕ → ℝ), ∑ j ∈ range (nf s 2), ind (IX s 2 j) (x.ofLp 2) * f j = 0
  --> ⊢ (long)
  · right; simp [a,e]
  --> z : Bo s 2 (x.ofLp 2);  k : ℕ;  c : k < nf s 2;  c' : x.ofLp 2 ∈ Set.Icc (IX s 2 k).1 (IX s 2 k).2
  --> g : ∀ (f : ℕ → ℝ), ∑ j ∈ range (nf s 2), ind (IX s 2 j) (x.ofLp 2) * f j = f k  ⊢ (long)
  exact .inl ⟨X20 h hs ▸ z.1,i,a,j,b,k,c,⟨a',b',c'⟩,by simp [e,f,g]⟩
lemma pwz {x:Space} (z:x 2 ≤ 0) (F) : pw s F x=0 := ((pwc h hs x).resolve_left fun k => z.not_gt k.1).2 F
lemma pwo (x) : (∀ F, pw s F x=0) ∨ ∀ F, pw s F (Rf x)=0 := (le_total (x 2) 0).imp (pwz h hs) fun k => pwz h hs (by simpa)
lemma pwe (x) : (∃ i j k, ∀ F, pw s F x=F i j k x) ∨ ∀ F, pw s F x=0 := (pwc h hs x).imp (fun ⟨_,i,_,j,_,k,_,_,e⟩ => ⟨i,j,k,e⟩) (·.2)
lemma pwI (F:PF) (c:∀ i j k, Continuous (F i j k)) : HI (pw s F) (SF s fun i j k => vol s i j k*EX s (F i j k) i j k) :=
  HI.sum _ fun i a => HI.sum _ fun j b => HI.sum _ fun k d => cellI (I:=IX s 0 i) (J:=IX s 1 j) (K:=IX s 2 k) (Xlt h hs (mem_range.1 a)) (Xlt h hs (mem_range.1 b)) (Xlt h hs (mem_range.1 d)) (c i j k)
def Gp (s) (p:PF) := (∀ i j k, Continuous (p i j k)) ∧ ∀ i < nf s 0, ∀ j < nf s 1, ∀ k < nf s 2, 0 ≤ LL s i j k ∧ Eff (IX s 0 i) (IX s 1 j) (IX s 2 k) (p i j k) (LL s i j k) (fine 2 (LL s i j k) s i j k)
lemma half1 {p q u} (g:Gp s p) (su:Sm u) (z:q=0 ∨ ∀ x y, u (pt x y 0)=0) : QD s q (EX s u) ≤ Hf s p u := by
  have rp {L t} (a:0 < kap L t) (b:0 < t) : 0 < res L t := by unfold res; /-> ⊢ 0 < t / (2 * kap L t) -/ positivity
  have K := F8 h s hs
  --> K : ∀ i < nf s 0, ∀ j < nf s 1, ∀ k < nf s 2, 0 < kap (LL s i j k) (H s 0 i) ∧ 0 < kap (LL s i j k) (H s 1 j) ∧ 0 < kap (LL s i j k) (H s 2 k)
  have ex := sle fun j b => sle fun k c => edges (u:=(EX s u · j k)) (f:=fun i => av (IX s 1 j) fun y => av (IX s 2 k) fun z => u (pt (X s 0 i) y z)) (fun i a => rp (K i a j b k c).1 (Hpos h hs a)) (·=0) (.inl rfl) (mul_pos (Hpos h hs b) (Hpos h hs c)).le
  have ey := sle fun i a => sle fun k c => edges (u:=(EX s u i · k)) (f:=fun j => av (IX s 2 k) fun z => av (IX s 0 i) fun x => u (pt x (X s 1 j) z)) (fun j b => rp (K i a j b k c).2.1 (Hpos h hs b)) (·=0) (.inl rfl) (mul_pos (Hpos h hs a) (Hpos h hs c)).le
  have ez := sle fun i a => sle fun j b => edges (u:=EX s u i j) (f:=fun k => av (IX s 0 i) fun x => av (IX s 1 j) fun y => u (pt x y (X s 2 k))) (fun k c => rp (K i a j b k c).2.2 (Hpos h hs c)) (·=0 ∧ q=0) (z.imp (⟨rfl,·⟩) fun z => by simp [X20 h hs,z,avk]) (mul_pos (Hpos h hs a) (Hpos h hs b)).le
  simp only [sum_comm (t:=range (nf s 0))] at ex
  simp only [sum_comm (t:=range (nf s 1)) (s:=range (nf s 2))] at ey
  have E := add_le_add (add_le_add ex ey) ez
  simp only [← sum_add_distrib] at E
  rw [QD,SF,S3add]; refine (add_le_add (show S3 _ _ _ (ed (ww0 s q) (ww1 s q) (ww2 s q) _ _) ≤ _ from E) le_rfl).trans ?_
  rw [← S3,← S3add]; refine S3le fun i a j b k c => ?_
  --> i : ℕ;  a : i < nf s 0;  j : ℕ;  b : j < nf s 1;  k : ℕ;  c : k < nf s 2  ⊢ (long)
  clear ex ey ez E
  obtain ⟨l,e⟩ := g.2 i a j b k c
  --> l : 0 ≤ LL s i j k
  --> e : Eff (IX s 0 i) (IX s 1 j) (IX s 2 k) (p i j k) (LL s i j k) (fine 2 (LL s i j k) s i j k)
  --> ⊢ (long)
  have uc := su.cs.c; have gc := su.gc; have pc := g.1 i j k
  --> uc : Continuous u;  gc : Continuous (g2 u);  pc : Continuous (p i j k)  ⊢ (long)
  have C := add_le_add (ckin (I:=IX s 0 i) (J:=IX s 1 j) (K:=IX s 2 k) (Xlt h hs a) (Xlt h hs b) (Xlt h hs c) su l (K i a j b k c)) (e u uc)
  have : EX s (fun x => 0.4998*g2 u x+p i j k x*u x^2) i j k=0.4998*EX s (g2 u) i j k+EX s (fun x => p i j k x*u x^2) i j k := by simp only [EX,E3,A3]; /-> ⊢ (av (IX s 0 i) fun x => av (IX s 1 j) fun y => av (IX s 2 k) fun z => 0.4998 * g2 u (pt x y z) + p i j k (pt x y z) * u (pt x y z) ^ 2) = (0.4998 * av (IX s 0 i) fun x => av (IX s 1 j) fun y => av (IX s 2 k) fun z => g2 u (pt x y z)) + av (IX s 0 i) fun x => av (IX s 1 j) fun y => av (IX s 2 k) fun z => p i j k (pt x y z) * u (pt x y z) ^ 2 -/ avn
  rw [this,dg,if_pos ⟨a,b,c⟩]
  have alg {x y z A B C L W m T U:ℝ} (_:0 < x) (_:0 < y) (_:0 < z) (l:L+A/x+B/y+C/z+W*m ≤ T+(U+L)) : y*z*A+x*z*B+x*y*C+x*y*z*W*m ≤ x*y*z*(T+U) := by field_simp at l; /-> l : ((L * x + A) * y + x * B) * z + x * y * C + x * y * z * W * m ≤ x * y * z * (T + (U + L)) -/ linarith only [l]
  exact alg (Hpos h hs a) (Hpos h hs b) (Hpos h hs c) C
lemma half2 {p q} (hq:q < 2) (g:Gp s p) {c:ℝ} (c2:c^2=1) (z:q=0 ∨ c= -1) : FR (fun u => 1/2*Hf s p fun x => u x+c*u (Rf x)) (tr (2*s+q)) := by
  obtain ⟨m,γ,f,a,b,d⟩ := disc h hs hq
  --> m : ℕ;  γ : ℕ → ℝ;  f : ℕ → V3;  a : ∀ a < m, 0 ≤ γ a
  --> b : (∑ a ∈ range m, γ a * SF s fun i j k => vol s i j k * f a i j k ^ 2) ≤ tr (2 * s + q)
  --> d : ∀ (u : V3), 0 ≤ QD s q u + ∑ a ∈ range m, γ a * (SF s fun i j k => vol s i j k * f a i j k * u i j k) ^ 2
  let e (a) := pw s fun i j k _ => f a i j k
  refine ⟨ℕ,range m,fun a => 1/2*γ a,fun a x => e a x+c*e a (Rf x),fun t ht => ⟨mul_nonneg (by norm_num) (a t (mem_range.1 ht)),?_⟩,le_of_eq_of_le (seq fun t _ => ?_) b,fun u su => ?_⟩
  --> t : ℕ;  ht : t ∈ range m  ⊢ BI ((fun a x => e a x + c * e a (Rf x)) t)
  · have i := pwI h hs (fun i j k _ => f t i j k) fun _ _ _ => continuous_const
    --> i : HI (pw s fun i j k x => f t i j k) (SF s fun i j k => vol s i j k * EX s (fun x => f t i j k) i j k)
    have n (I x) : ‖ind I x‖ ≤ 1 := by unfold ind; /-> ⊢ ‖if x ∈ Set.Ioc I.1 I.2 then 1 else 0‖ ≤ 1 -/ split_ifs <;> simp
    have b (x) : ‖e t x‖ ≤ SF s fun i j k => 1*(1*(1*‖f t i j k‖)) := by simp only [e,pw,SF,S3]; /-> ⊢ ‖∑ x_1 ∈ range (nf s 0), ∑ x_2 ∈ range (nf s 1), ∑ x_3 ∈ range (nf s 2), ind (IX s 0 x_1) (x.ofLp 0) * (ind (IX s 1 x_2) (x.ofLp 1) * (ind (IX s 2 x_3) (x.ofLp 2) * f t x_1 x_2 x_3))‖ ≤ ∑ x ∈ range (nf s 0), ∑ x_1 ∈ range (nf s 1), ∑ x_2 ∈ range (nf s 2), 1 * (1 * (1 * ‖f t x x_1 x_2‖)) -/ exact norm_sum_le_of_le _ fun _ _ => norm_sum_le_of_le _ fun _ _ => norm_sum_le_of_le _ fun _ _ => norm_mul_le_of_le (n _ _) (norm_mul_le_of_le (n _ _) (norm_mul_le_of_le (n _ _) le_rfl))
    exact ⟨(i.add (i.rf.mul c)).i,_,fun x => norm_add_le_of_le (b _) (norm_mul_le_of_le le_rfl (b _))⟩
  --> t : ℕ;  x✝ : t < m
  --> ⊢ (fun a => 1 / 2 * γ a) t * ∫ (y : Space), (fun a x => e a x + c * e a (Rf x)) t y ^ 2 = γ t * SF s fun i j k => vol s i j k * f t i j k ^ 2
  · have i := (pwI h hs (fun i j k _ => f t i j k^2) fun _ _ _ => continuous_const).cg (g:=fun x => e t x^2) (fun x => by rcases pwe h hs x with ⟨_,_,_,E⟩|E <;> simp [e,E]) rfl
    --> i : HI (fun x => e t x ^ 2) (SF s fun i j k => vol s i j k * EX s (fun x => f t i j k ^ 2) i j k)
    rw [((i.add i.rf).cg (fun x => by rcases pwo h hs x with E|E <;> simp [e,E,mul_pow,c2]) rfl : HI (fun x => (e t x+c*e t (Rf x))^2) _).e]
    --> ⊢ (fun a => 1 / 2 * γ a) t * ((SF s fun i j k => vol s i j k * EX s (fun x => f t i j k ^ 2) i j k) + SF s fun i j k => vol s i j k * EX s (fun x => f t i j k ^ 2) i j k) = …
    simp only [EX,E3,A3,avk]; /-> ⊢ 1 / 2 * γ t * ((SF s …) + SF s fun i j k => vol s i j k * f t i j k ^ 2) = γ t * SF s fun i j k => vol s i j k * f t i j k ^ 2 -/ ring
  --> u : Space → ℝ;  su : Sm u
  --> ⊢ 0 ≤ … u + ∑ a ∈ range m, (fun a => 1 / 2 * γ a) a * (∫ (y : Space), (fun a x => e a x + c * e a (Rf x)) a y * u y) ^ 2
  have uc := su.cs.c
  --> uc : Continuous u
  have i (t) {u} (uc:Continuous u) : HI (fun x => e t x*u x) (SF s fun i j k => vol s i j k*f t i j k*EX s u i j k) :=
    (pwI h hs (fun i j k x => f t i j k*u x) fun _ _ _ => by fun_prop).cg (fun x => by rcases pwe h hs x with ⟨_,_,_,E⟩|E <;> simp [e,E]) (by simp only [EX,E3,A3,avm,mul_assoc])
  have sv := (su.lin su.rf c).1
  --> sv : Sm fun x => u x + c * u (Rf x)
  have j (t) := (((i t sv.cs.c).sub ((i t su.rf.cs.c).mul c)).add ((i t su.rf.cs.c).rf.mul c)).cg (g:=fun x => (e t x+c*e t (Rf x))*u x) (fun x => by rw [RR]; ring) (sub_add_cancel _ _).symm
  --> j : ∀ (t : ℕ), HI (fun x => (e t x + c * e t (Rf x)) * u x) (SF s fun i j k => vol s i j k * f t i j k * EX s (fun x => u x + c * u (Rf x)) i j k)
  simp only [(j _).e,mul_assoc (1/2:ℝ),← mul_sum]
  --> ⊢ 0 ≤ (1 / 2 * Hf s p fun x => u x + c * u (Rf x)) + 1 / 2 * ∑ i ∈ range m, γ i * (SF s fun i_1 j k => vol s i_1 j k * f i i_1 j k * EX s (fun x => u x + c * u (Rf x)) i_1 j k) ^ 2
  linarith [d (EX s fun x => u x+c*u (Rf x)),half1 h hs (q:=q) g sv (z.imp id fun z x y => by rw [z,show Rf (pt x y 0)=pt x y 0 by ext k; fin_cases k <;> simp]; /-> z : c = -1;  x y : ℝ  ⊢ u (pt x y 0) + -1 * u (pt x y 0) = 0 -/ ring)]
lemma Dxz {u} (su:Sm u) : HI (pw s fun _ _ _ => Dx s u) 0 := by
  have uc := su.cs.c; have pc := su.pc 0
  --> uc : Continuous u;  pc : Continuous (pd u 0)
  have c : Continuous (Dx s u) := by unfold Dx Fx; /-> ⊢ Continuous fun x => 0.7 * fa s * cos (1.4 * x.ofLp 0) * u x ^ 2 + fa s / 2 * sin (1.4 * x.ofLp 0) * (2 * u x * pd u 0 x) -/ fun_prop
  refine (pwI h hs _ fun _ _ _ => c).cg (fun _ => rfl) (Eq.symm ?_)
  --> ⊢ (SF s fun i j k => vol s i j k * EX s (Dx s u) i j k) = 0
  rw [SF,S3x]; refine sum_eq_zero fun j _ => sum_eq_zero fun k _ => ?_
  --> j : ℕ;  x✝¹ : j ∈ range (nf s 1);  k : ℕ;  x✝ : k ∈ range (nf s 2)
  --> ⊢ ∑ k_1 ∈ range (nf s 0), (fun j k i => vol s i j k * EX s (Dx s u) i j k) j k k_1 = 0
  let T (i) := av (IX s 1 j) fun y => av (IX s 2 k) fun z => fa s/2*sin (1.4*X s 0 i)*u (pt (X s 0 i) y z)^2
  have this (i:ℕ) : H s 0 i*EX s (Dx s u) i j k=T (i+1)-T i := by
    rw [EX,E3,A3r _ _ _ _]; simp only [A3,← avm (I:=IX s 1 j),← avm (I:=IX s 2 k)]
    --> ⊢ (av (IX s 1 j) fun x => av (IX s 2 k) fun x_1 => H s 0 i * av (IX s 0 i) fun z => Dx s u (pt z x x_1)) = T (i + 1) - T i
    have this (y z:ℝ) : H s 0 i*av (IX s 0 i) (fun x => Dx s u (pt x y z))=_ := avd (IX s 0 i) (fun x => ((Fxd s x).fun_mul ((su.p0 y z x).fun_pow 2)).congr_deriv (by simp [Dx,Fx])) (by fun_prop)
    --> this : ∀ (y z : ℝ), (H s 0 i * av (IX s 0 i) fun x => Dx s u (pt x y z)) = fa s / 2 * sin (1.4 * (IX s 0 i).2) * u (pt (IX s 0 i).2 y z) ^ 2 - fa s / 2 * sin (1.4 * (IX s 0 i).1) * u (pt (IX s 0 i).1 y z) ^ 2
    simp (disch:=fun_prop) only [this,avs]; /-> ⊢ ((av (IX s 1 j) fun x => av (IX s 2 k) fun x_1 => fa s / 2 * sin (1.4 * (IX s 0 i).2) * u (pt (IX s 0 i).2 x x_1) ^ 2) - av (IX s 1 j) fun x => av (IX s 2 k) fun x_1 => fa s / 2 * sin (1.4 * (IX s 0 i).1) * u (pt (IX s 0 i).1 x x_1) ^ 2) = T (i + 1) - T i -/ rfl
  simp only [vol,mul_right_comm _ _ (EX _ _ _ _ _),this,← sum_mul,sum_range_sub]
  --> ⊢ (T (nf s 0) - T 0) * H s 1 j * H s 2 k = 0
  have (x:ℝ) : 1.4*(x*(π/1.4))=x*π := by ring
  simp only [T,X,this,(F2 h s hs).1,(F2 h s hs).2.1]; /-> ⊢ ((av (IX s 1 j) fun y => av (IX s 2 k) fun z => fa s / 2 * sin (↑(half s) * π) * u (pt (↑(half s) * (π / 1.4)) y z) ^ 2) - av (IX s 1 j) fun y => av (IX s 2 k) fun z => fa s / 2 * sin (-↑(half s) * π) * u (pt (-↑(half s) * (π / 1.4)) y z) ^ 2) * H s 1 j * H s 2 k = 0 -/ simp [avk]
def Wp (s) (p:PF) (x:Space) := Wc s x-e0 s+(pw s (fun i j k x => p i j k x-(Wc s x-e0 s)) x+pw s (fun i j k x => p i j k x-(Wc s x-e0 s)) (Rf x))
lemma Wpt {p} (g:Gp s p) : Tame (Wp s p) := by
  have i := pwI h hs (fun i j k x => p i j k x-(Wc s x-e0 s)) fun i j k => (g.1 i j k).sub (by unfold Wc; /-> i j k : ℕ  ⊢ Continuous fun x => lam s * cos (1.4 * x.ofLp 0) - e0 s -/ fun_prop)
  --> i : HI (pw s fun i j k x => p i j k x - (Wc s x - e0 s)) (SF s fun i j k => vol s i j k * EX s (fun x => p i j k x - (Wc s x - e0 s)) i j k)
  have b : BI (N 1 0) := ⟨(NI one_pos 0).i,1/√(π*1)^3,fun x => by rw [N,norm_of_nonneg (Gpos one_pos _).le,G]; gcongr; /-> x : Space  ⊢ rexp (-‖x - 0‖ ^ 2 / 1) ≤ 1 -/ simp⟩
  simp only [Tame,Wp,mul_add (N _ _ _) (_-_)]
  --> ⊢ Integrable (fun x => N 1 0 x * (Wc s x - e0 s) + N 1 0 x * (pw s (fun i j k x => p i j k x - (Wc s x - e0 s)) x + pw s (fun i j k x => p i j k x - (Wc s x - e0 s)) (Rf x))) volume
  exact (b.1.mul_bdd (Continuous.aestronglyMeasurable (by fun_prop)) (.of_forall fun x => norm_sub_le_of_le (norm_mul_le_of_le le_rfl (abs_cos_le_one _)) le_rfl)).add (b.mul (i.add i.rf).i)
lemma oneb {p} (g:Gp s p) : Tame (fun x => Wp s p x-Vh x/420000) ∧ FR (fun u => ∫ x, (1/2*g2 u x+(Wp s p x-Vh x/420000)*u x^2)) (tr (2*s+0)+tr (2*s+1)) := by
  have t := Wpt h hs g
  --> t : Tame (Wp s p)
  refine ⟨(((hi t).sub ((HI.sum (range 4) fun n _ => (hi (Htame (rr n))).mul (Z n)).mul (1/420000))).cg (fun x => by simp only [Vh,sum_range_succ,sum_range_zero]; ring) rfl).i,
    (half2 h hs two_pos g (one_pow 2) (.inl rfl)).add (half2 h hs one_lt_two g neg_one_sq (.inr rfl)) fun u su => ?_⟩
  --> u : Space → ℝ;  su : Sm u
  --> ⊢ ((1 / 2 * Hf s p fun x => u x + 1 * u (Rf x)) + 1 / 2 * Hf s p fun x => u x + -1 * u (Rf x)) ≤ …
  have I {u} (su:Sm u) : HI _ (Hf s p u) := pwI h hs (fun i j k x => 0.4998*g2 u x+p i j k x*u x^2) fun i j k => (continuous_const.mul su.gc).add ((g.1 i j k).mul su.cs.sq.c)
  --> I : ∀ {u : Space → ℝ}, Sm u → HI (pw s fun i j k x => 0.4998 * g2 u x + p i j k x * u x ^ 2) (Hf s p u)
  have a := (((I (su.lin su.rf 1).1).add (I (su.lin su.rf (-1)).1)).mul (1/2)).le ((I su).add (I su.rf)) fun x => by
    --> x : Space
    --> ⊢ 1 / 2 * (pw s (fun i j k x => 0.4998 * g2 (fun x => u x + 1 * u (Rf x)) x + p i j k x * (u x + 1 * u (Rf x)) ^ 2) x + pw s (fun i j k x => 0.4998 * g2 (fun x => u x + -1 * u (Rf x)) x + p i j k x * (u x + -1 * u (Rf x)) ^ 2) x) ≤ pw s (fun i j k x => 0.4998 * g2 u x + p i j k x * u x ^ 2) x + pw s (fun i j k x => 0.4998 * g2 (fun x => u (Rf x)) x + p i j k x * u (Rf x) ^ 2) x
    rcases pwe h hs x with ⟨_,_,_,E⟩|E <;> simp only [E,g2e,(su.lin su.rf _).2] <;> linarith
  --> a : 1 / 2 * ((Hf s p fun x => u x + 1 * u (Rf x)) + Hf s p fun x => u x + -1 * u (Rf x)) ≤ Hf s p u + Hf s p fun x => u (Rf x)
  have W := hi (t.i su.cs.sq)
  --> W : HI (fun x => Wp s p x * u x ^ 2) (∫ (x : Space), Wp s p x * u x ^ 2)
  have b := (((I su).sub (Dxz h hs su)).add ((I su.rf).sub (Dxz h hs su.rf)).rf).le ((((hi su.g2).mul 0.4998).add W).sub (DxI s su)) fun x => by
    --> x : Space
    --> ⊢ pw s (fun i j k x => 0.4998 * g2 u x + p i j k x * u x ^ 2) x - pw s (fun x x_1 x_2 => Dx s u) x + (pw s (fun i j k x => 0.4998 * g2 (fun x => u (Rf x)) x + p i j k x * u (Rf x) ^ 2) (Rf x) - pw s (fun x x_1 x_2 => Dx s fun x => u (Rf x)) (Rf x)) ≤ 0.4998 * g2 u x + Wp s p x * u x ^ 2 - Dx s u x
    have e1 : g2 (fun x => u (Rf x)) (Rf x)=g2 u x := by simp [g2e,su.rd]
    have e2 : Dx s (fun x => u (Rf x)) (Rf x)=Dx s u x := by simp [Dx,Fx,su.rd]
    have e3 : Wc s (Rf x)=Wc s x := by simp [Wc]
    have G : Dx s u x ≤ 0.4998*g2 u x+(Wc s x-e0 s)*u x^2 := by
      simp only [Dx,Fx,g2e,Wc,e0,sqE]
      --> ⊢ 0.7 * fa s * cos (1.4 * x.ofLp 0) * u x ^ 2 + fa s / 2 * sin (1.4 * x.ofLp 0) * (2 * u x * pd u 0 x) ≤ 0.4998 * (pd u 0 x ^ 2 + pd u 1 x ^ 2 + pd u 2 x ^ 2) + (lam s * cos (1.4 * x.ofLp 0) - (-fa s ^ 2 / 1.9992 - 0.4998 * ((lam s - 0.7 * fa s) / fa s) ^ 2)) * u x ^ 2
      have k := div_mul_cancel₀ (lam s-0.7*fa s) (F6 h s hs).1
      --> k : (lam s - 0.7 * fa s) / fa s * fa s = lam s - 0.7 * fa s
      generalize (lam s-0.7*fa s)/fa s=w at k ⊢
      --> w : ℝ;  k : w * fa s = lam s - 0.7 * fa s
      --> ⊢ … ≤ … + (lam s * cos (1.4 * x.ofLp 0) - (-fa s ^ 2 / 1.9992 - 0.4998 * w ^ 2)) * u x ^ 2
      have : 0 ≤ (pd u 0 x-fa s*sin (1.4*x 0)*u x/0.9996)^2+pd u 1 x^2+pd u 2 x^2+(u x*(w+fa s*cos (1.4*x 0)/0.9996))^2 := by positivity
      linear_combination 0.4998*this+u x^2*cos (1.4*x 0)*k+(fa s*u x)^2/1.9992*sin_sq_add_cos_sq (1.4*x 0)
    rcases pwo h hs x with Z|Z
    --> Z : ∀ (F : PF), pw s F x = 0
    · rcases pwe h hs (Rf x) with ⟨_,_,_,E⟩|E <;> simp only [Wp,Z,E,e1,e2,e3,RR] <;> linarith only [G]
    --> Z : ∀ (F : PF), pw s F (Rf x) = 0
    · rcases pwe h hs x with ⟨_,_,_,E⟩|E <;> simp only [Wp,Z,E] <;> linarith only [G]
  --> b : Hf s p u - 0 + ((Hf s p fun x => u (Rf x)) - 0) ≤ ((0.4998 * ∫ (x : Space), g2 u x) + ∫ (x : Space), Wp s p x * u x ^ 2) - 0
  refine le_trans ?_ ((((hi su.g2).mul (1/2)).add (W.sub ((HI.sum (range 4) fun n _ => (hi ((Htame (rr n)).i su.cs.sq)).mul (Z n)).mul (1/420000)))).cg (fun x => by simp only [Vh,sum_range_succ,sum_range_zero]; ring) rfl).e.ge
  --> ⊢ … ≤ (1 / 2 * ∫ (x : Space), g2 u x) + ((∫ (x : Space), Wp s p x * u x ^ 2) - 1 / 420000 * ∑ i ∈ range 4, Z i * ∫ (x : Space), (‖x - rr i‖ ^ 2)⁻¹ * u x ^ 2)
  have c := sle (n:=4) fun n _ => mul_le_mul_of_nonneg_left (hardy su (rr n)) (Zp n)
  --> c : ∑ i ∈ range 4, Z i * ∫ (x : Space), (‖x - rr i‖ ^ 2)⁻¹ * u x ^ 2 ≤ ∑ i ∈ range 4, Z i * (4 * ∫ (x : Space), g2 u x)
  rw [← sum_mul,show ∑ n∈range (4), Z n=21 by norm_num [sum_range_succ,Z]] at c
  --> c : ∑ i ∈ range 4, Z i * ∫ (x : Space), (‖x - rr i‖ ^ 2)⁻¹ * u x ^ 2 ≤ 21 * (4 * ∫ (x : Space), g2 u x)
  linarith only [a,b,c]
lemma midb {i j k x} (v:0 < sm s i j k) (c:In (IY s 0 i) (IY s 1 j) (IY s 2 k) x) : m0 s i j k+m1 s i j k 0*x 0+m1 s i j k 1*x 1+m1 s i j k 2*x 2+m2 s i j k*‖x‖^2 ≤ Ph s (sm s i j k) x-mu s := by
  have r (a) {d i x} (c:x∈Set.Icc (IY s d i).1 (IY s d i).2) : dd s a d i 0 ≤ (x-cc s a d)^2 ∧ (x-cc s a d)^2 ≤ dd s a d i 1 := by
    simpa [dd,IY] using rng (x:=(Y s d i+Y s d (i+1))/2-cc s a d) (inab c)
  suffices ∑ a∈range (nq), (cq s a*ln 1 s i j k a+Numerics.slope s i j k a*ccs s a-2*(Numerics.slope s i j k a*cc s a 0)*x 0-2*(Numerics.slope s i j k a*cc s a 1)*x 1-2*(Numerics.slope s i j k a*cc s a 2)*x 2+Numerics.slope s i j k a*‖x‖^2) ≤ ∑ a∈range (nq), cq s a*Js (sm s i j k) (cb s a) (‖x-cv s a‖^2) by
    --> this : ∑ a ∈ range nq, (cq s a * ln 1 s i j k a + Numerics.slope s i j k a * ccs s a - 2 * (Numerics.slope s i j k a * cc s a 0) * x.ofLp 0 - 2 * (Numerics.slope s i j k a * cc s a 1) * x.ofLp 1 - 2 * (Numerics.slope s i j k a * cc s a 2) * x.ofLp 2 + Numerics.slope s i j k a * ‖x‖ ^ 2) ≤ ∑ a ∈ range nq, cq s a * Js (sm s i j k) (cb s a) (‖x - cv s a‖ ^ 2)
    simp only [m0,m1,m2,Ph,sum_add_distrib,sum_sub_distrib,← sum_mul,← mul_sum] at this ⊢; /-> this : ∑ x ∈ range nq, cq s x * ln 1 s i j k x + ∑ x ∈ range nq, Numerics.slope s i j k x * ccs s x - (2 * ∑ i_1 ∈ range nq, Numerics.slope s i j k i_1 * cc s i_1 0) * x.ofLp 0 - (2 * ∑ i_1 ∈ range nq, Numerics.slope s i j k i_1 * cc s i_1 1) * x.ofLp 1 - (2 * ∑ i_1 ∈ range nq, Numerics.slope s i j k i_1 * cc s i_1 2) * x.ofLp 2 + (∑ i_1 ∈ range nq, Numerics.slope s i j k i_1) * ‖x‖ ^ 2 ≤ …  ⊢ (long) -/ linarith
  refine sle fun a ha => ?_
  --> a : ℕ;  ha : a < nq  ⊢ … + Numerics.slope s i j k a * ‖x‖ ^ 2 ≤ …
  have f := F5 h s hs a ha
  --> f : 0 ≤ cq s a ∧ 0 < cb s a ∧ cq s (nq - 1 - a) = cq s a ∧ cb s (nq - 1 - a) = cb s a ∧ cc s (nq - 1 - a) 0 = cc s a 0 ∧ cc s (nq - 1 - a) 1 = cc s a 1 ∧ cc s (nq - 1 - a) 2 = -cc s a 2
  have e : ‖x-cv s a‖^2=(x 0-cc s a 0)^2+(x 1-cc s a 1)^2+(x 2-cc s a 2)^2 := by simp [nsq,Fin.sum_univ_three,cv]
  have : ln 1 s i j k a+ln 0 s i j k a*_ ≤ _ := line_le _ v f.2.1 (by positivity) (add_le_add (add_le_add (r a c.1).1 (r a c.2.1).1) (r a c.2.2).1) (add_le_add (add_le_add (r a c.1).2 (r a c.2.1).2) (r a c.2.2).2)
  --> this : ln 1 s i j k a + ln 0 s i j k a * ((x.ofLp 0 - cc s a 0) ^ 2 + (x.ofLp 1 - cc s a 1) ^ 2 + (x.ofLp 2 - cc s a 2) ^ 2) ≤ Js (sm s i j k) (cb s a) ((x.ofLp 0 - cc s a 0) ^ 2 + (x.ofLp 1 - cc s a 1) ^ 2 + (x.ofLp 2 - cc s a 2) ^ 2)
  rw [e]; simp only [nsq,Fin.sum_univ_three,Numerics.slope,ccs,sum_range_succ,sum_range_zero,sqE]
  linarith only [mul_le_mul_of_nonneg_left this f.1]
lemma Wtr (v x) : Wt s v (Rf x)=Wt s v x := by
  have r (n) : ‖Rf x-rr n‖=‖x-rr n‖ := by simp [EuclideanSpace.norm_eq,Fin.sum_univ_three,rr,R]
  simp only [Wt,Vn,Vh,r,Ph]; congr 4
  --> ⊢ ∑ a ∈ range nq, cq s a * Js v (cb s a) (‖Rf x - cv s a‖ ^ 2) = ∑ a ∈ range nq, cq s a * Js v (cb s a) (‖x - cv s a‖ ^ 2)
  rw [← sum_range_reflect]; refine seq fun a ha => ?_
  --> a : ℕ;  ha : a < nq
  --> ⊢ cq s (nq - 1 - a) * Js v (cb s (nq - 1 - a)) (‖Rf x - cv s (nq - 1 - a)‖ ^ 2) = …
  simp [nsq,Fin.sum_univ_three,cv,(F5 h s hs a ha).2.2,neg_add_eq_sub,sub_sq_comm (cc s a 2)]
lemma far {x:Space} (k) (b:1000 ≤ |x k|) : ∃ v>0, -e0 s ≤ Wt s v x := by
  have j (a b t:ℝ) (p:0 < a) : Tendsto (fun v => J (a*v+b) t) atTop (𝓝 0) := (Jlim t).comp (tendsto_atTop_add_const_right _ _ (tendsto_id.const_mul_atTop p))
  have l : Tendsto (Ph s · x) atTop (𝓝 0) := by
    have := (tendsto_finsetSum (range nq) fun a _ => (((j 1 (cb s a) (‖x-cv s a‖^2) one_pos).const_mul 801).sub ((j 0.999 (cb s a) (‖x-cv s a‖^2) (by norm_num)).const_mul 800)).const_mul (cq s a)).sub (((((j (1+1) 0 0 (by norm_num)).const_mul 641601).sub ((j (1+0.999) 0 0 (by norm_num)).const_mul 1281600)).add ((j (0.999+0.999) 0 0 (by norm_num)).const_mul 640000)).div_const 2)
    --> this : Tendsto (fun x_1 => ∑ c ∈ range nq, cq s c * (801 * J (1 * x_1 + cb s c) (‖x - cv s c‖ ^ 2) - 800 * J (0.999 * x_1 + cb s c) (‖x - cv s c‖ ^ 2)) - (641601 * J ((1 + 1) * x_1 + 0) 0 - 1281600 * J ((1 + 0.999) * x_1 + 0) 0 + 640000 * J ((0.999 + 0.999) * x_1 + 0) 0) / 2) atTop (𝓝 (∑ c ∈ range nq, cq s c * (801 * 0 - 800 * 0) - (641601 * 0 - 1281600 * 0 + 640000 * 0) / 2))
    simpa [Ph,Js,selfe,add_mul] using this
  obtain ⟨v,v0,p⟩ := ((eventually_gt_atTop 0).and (l.eventually (lt_mem_nhds (a:=-0.001) (by norm_num)))).exists
  --> v : ℝ;  v0 : 0 < v;  p : -1e-3 < Ph s v x
  have c : Vn x ≤ ∑ n∈range (4), Z n*(1/990) := sle fun n hn => by
    --> n : ℕ;  hn : n < 4  ⊢ Z n * (1 / ‖x - rr n‖) ≤ Z n * (1 / 990)
    have := Zp n; gcongr
    --> this : 0 ≤ Z n  ⊢ 990 ≤ ‖x - rr n‖
    have : |rr n k| ≤ 10 := by interval_cases n <;> fin_cases k <;> norm_num [rr,R,abs_le]
    have q : |x k-rr n k| ≤ ‖x-rr n‖ := PiLp.norm_apply_le (x-rr n) k
    linarith [abs_sub_abs_le_abs_sub (x k) (rr n k)]
  rw [← sum_mul,show ∑ n∈range (4), Z n=21 by norm_num [sum_range_succ,Z]] at c
  --> c : Vn x ≤ 21 * (1 / 990)
  have : 0 ≤ Vh x := sum_nonneg fun n _ => mul_nonneg (Zp n) (by positivity)
  exact ⟨v,v0,by unfold Wt; /-> ⊢ -e0 s ≤ Ph s v x - mu s - Vn x + Vh x / 420000 -/ linarith [(F6 h s hs).2]⟩
lemma potl : ∃ p, Gp s p ∧ ∀ x:Space, x 2≠0 → ∃ v>0, Wp s p x ≤ Wt s v x+Wc s x := by
  have cB (l i j k) (I J K:Iv) := cellb (I:=I) (J:=J) (K:=K) l (m0 s i j k) (m1 s i j k 0) (m1 s i j k 1) (m1 s i j k 2) (m2 s i j k) (fun w L => box w L l s i j k I.1 I.2 J.1 J.2 K.1 K.2) fun _ _ => rfl
  choose p p1 p2 p3 p4 using fun i j k => cB (lam s) (mi s 0 i) (mi s 1 j) (mi s 2 k) (IX s 0 i) (IX s 1 j) (IX s 2 k)
  --> p : ℕ → ℕ → ℕ → Space → ℝ;  p1 : ∀ (i j k : ℕ), Continuous (p i j k)
  --> p3 : ∀ (i j k : ℕ), 0 ≤ Numerics.box 1 0 (lam s) s (mi s 0 i) (mi s 1 j) (mi s 2 k) (IX s 0 i).1 (IX s 0 i).2 (IX s 1 j).1 (IX s 1 j).2 (IX s 2 k).1 (IX s 2 k).2
  refine ⟨p,⟨p1,fun i a j b k c => ?_⟩,?_⟩
  --> i : ℕ;  a : i < nf s 0;  j : ℕ;  b : j < nf s 1;  k : ℕ;  c : k < nf s 2
  --> ⊢ 0 ≤ LL s i j k ∧ Eff (IX s 0 i) (IX s 1 j) (IX s 2 k) (p i j k) (LL s i j k) (fine 2 (LL s i j k) s i j k)
  · rw [LL,if_pos ⟨a,b,c⟩]; /-> ⊢ 0 ≤ fine 1 0 s i j k ∧ Eff (IX s 0 i) (IX s 1 j) (IX s 2 k) (p i j k) (fine 1 0 s i j k) (fine 2 (fine 1 0 s i j k) s i j k) -/ exact ⟨p3 i j k,p4 i j k (Xlt h hs a) (Xlt h hs b) (Xlt h hs c)⟩
  --> ⊢ ∀ (x : Space), x.ofLp 2 ≠ 0 → ∃ v > 0, Wp s p x ≤ Wt s v x + Wc s x
  suffices k : ∀ x:Space, 0 < x 2 → ∃ v>0, Wp s p x ≤ Wt s v x+Wc s x by
    --> k : ∀ (x : Space), 0 < x.ofLp 2 → ∃ v > 0, Wp s p x ≤ Wt s v x + Wc s x
    intro x z; rcases lt_or_gt_of_ne z with z|z
    --> x : Space;  z✝ : x.ofLp 2 ≠ 0;  z : x.ofLp 2 < 0
    · have e : Wc s (Rf x)=Wc s x := by simp [Wc]
      simpa only [Wtr h hs,Wp,RR,e,add_comm] using k (Rf x) (by simpa)
    --> x : Space;  z✝ : x.ofLp 2 ≠ 0;  z : 0 < x.ofLp 2
    · exact k x z
  intro x z
  --> x : Space;  z : 0 < x.ofLp 2
  rw [Wp,pwz h hs (x:=Rf x) (by simpa using z.le)]
  --> ⊢ ∃ v > 0, Wc s x - e0 s + (pw s (fun i j k x => p i j k x - (Wc s x - e0 s)) x + 0) ≤ Wt s v x + Wc s x
  have sc {a b:ℝ} (l:a ≤ b) : a*(π/1.4) ≤ b*(π/1.4) := by gcongr
  rcases pwc h hs x with ⟨_,i,a,j,b,k,c,I,E⟩|⟨o,E⟩ <;> rw [E]
  --> i : ℕ;  a : i < nf s 0;  j : ℕ;  b : j < nf s 1;  k : ℕ;  c : k < nf s 2
  --> I : In (IX s 0 i) (IX s 1 j) (IX s 2 k) x;  E : ∀ (F : PF), pw s F x = F i j k x
  --> ⊢ ∃ v > 0, Wc s x - e0 s + (p i j k x - (Wc s x - e0 s) + 0) ≤ Wt s v x + Wc s x
  · have f := (F3 h s hs 0 (by omega) i a).2; have g := (F3 h s hs 1 (by omega) j b).2; have l := (F3 h s hs 2 (by omega) k c).2
    --> f : mi s 0 i < nm s 0 ∧ mg s 0 (mi s 0 i) ≤ gr s 0 i ∧ gr s 0 (i + 1) ≤ mg s 0 (mi s 0 i + 1)
    --> g : mi s 1 j < nm s 1 ∧ mg s 1 (mi s 1 j) ≤ gr s 1 j ∧ gr s 1 (j + 1) ≤ mg s 1 (mi s 1 j + 1)
    --> l : mi s 2 k < nm s 2 ∧ mg s 2 (mi s 2 k) ≤ gr s 2 k ∧ gr s 2 (k + 1) ≤ mg s 2 (mi s 2 k + 1)
    have v := (F7 h s hs _ f.1 _ g.1 _ l.1).1
    --> v : 0 < sm s (mi s 0 i) (mi s 1 j) (mi s 2 k)
    have := midb h hs (x:=x) v ⟨Set.Icc_subset_Icc (sc f.2.1) (sc f.2.2) I.1,Set.Icc_subset_Icc (sc g.2.1) (sc g.2.2) I.2.1,Set.Icc_subset_Icc (sc l.2.1) (sc l.2.2) I.2.2⟩
    --> this : m0 s (mi s 0 i) (mi s 1 j) (mi s 2 k) + m1 s (mi s 0 i) (mi s 1 j) (mi s 2 k) 0 * x.ofLp 0 + m1 s (mi s 0 i) (mi s 1 j) (mi s 2 k) 1 * x.ofLp 1 + m1 s (mi s 0 i) (mi s 1 j) (mi s 2 k) 2 * x.ofLp 2 + m2 s (mi s 0 i) (mi s 1 j) (mi s 2 k) * ‖x‖ ^ 2 ≤ Ph s (sm s (mi s 0 i) (mi s 1 j) (mi s 2 k)) x - mu s
    exact ⟨_,v,by unfold Wt Wc; /-> ⊢ lam s * cos (1.4 * x.ofLp 0) - e0 s + (p i j k x - (lam s * cos (1.4 * x.ofLp 0) - e0 s) + 0) ≤ Ph s (sm s (mi s 0 i) (mi s 1 j) (mi s 2 k)) x - mu s - Vn x + Vh x / 420000 + lam s * cos (1.4 * x.ofLp 0) -/ linarith only [this,(p2 i j k x I).2]⟩
  --> o : ¬(Bo s 0 (x.ofLp 0) ∧ Bo s 1 (x.ofLp 1) ∧ Bo s 2 (x.ofLp 2));  E : ∀ (F : PF), pw s F x = 0
  --> ⊢ ∃ v > 0, Wc s x - e0 s + (0 + 0) ≤ Wt s v x + Wc s x
  suffices ∃ v>0, -e0 s ≤ Wt s v x from this.imp fun v k => ⟨k.1,by linarith only [k.2]⟩
  by_cases! b : ∃ k, 1000 ≤ |x k|
  --> b : ∃ k, 1000 ≤ |x.ofLp k|
  · exact b.elim (far h hs)
  --> b : ∀ (k : Fin 3), |x.ofLp k| < 1000
  simp only [abs_lt] at b
  --> b : ∀ (k : Fin 3), -1000 < x.ofLp k ∧ x.ofLp k < 1000
  have f := F4 h s hs
  --> f : ∀ d < 3, (d = 2 ∨ Y s d 0 < -1000) ∧ 1000 < Y s d (nm s d)
  obtain ⟨i,a,a1,a2⟩ := loc (((f 0 (by omega)).1.resolve_left (by omega)).trans (b 0).1) ((b 0).2.trans (f 0 (by omega)).2).le
  --> i : ℕ;  a : i < nm s 0;  a1 : Y s 0 i < x.ofLp 0;  a2 : x.ofLp 0 ≤ Y s 0 (i + 1)
  obtain ⟨j,c,c1,c2⟩ := loc (((f 1 (by omega)).1.resolve_left (by omega)).trans (b 1).1) ((b 1).2.trans (f 1 (by omega)).2).le
  --> j : ℕ;  c : j < nm s 1;  c1 : Y s 1 j < x.ofLp 1;  c2 : x.ofLp 1 ≤ Y s 1 (j + 1)
  obtain ⟨k,d,d1,d2⟩ := loc (f:=Y s 2) (by simpa [Y,F2 h s hs] using z) ((b 2).2.trans (f 2 (by omega)).2).le
  --> k : ℕ;  d : k < nm s 2;  d1 : Y s 2 k < x.ofLp 2;  d2 : x.ofLp 2 ≤ Y s 2 (k + 1)
  obtain ⟨v,⟨q1,q2,q3,q4,q5⟩|q⟩ := F7 h s hs i a j c k d
  --> v : 0 < sm s i j k;  q1 : gr s 0 0 ≤ mg s 0 i;  q2 : mg s 0 (i + 1) ≤ gr s 0 (nf s 0)
  --> q3 : gr s 1 0 ≤ mg s 1 j;  q4 : mg s 1 (j + 1) ≤ gr s 1 (nf s 1)
  --> q5 : mg s 2 (k + 1) ≤ gr s 2 (nf s 2)
  · exact (o ⟨⟨(sc q1).trans_lt a1,a2.trans (sc q2)⟩,⟨(sc q3).trans_lt c1,c2.trans (sc q4)⟩,(X20 h hs).trans_lt z,d2.trans (sc q5)⟩).elim
  --> v : 0 < sm s i j k
  --> q : 0 < e0 s + Numerics.box 0 0 0 s i j k (Y s 0 i) (Y s 0 (i + 1)) (Y s 1 j) (Y s 1 (j + 1)) (Y s 2 k) (Y s 2 (k + 1))
  have I : In (IY s 0 i) (IY s 1 j) (IY s 2 k) x := ⟨⟨a1.le,a2⟩,⟨c1.le,c2⟩,d1.le,d2⟩
  obtain ⟨_,_,w,_⟩ := cB 0 i j k (IY s 0 i) (IY s 1 j) (IY s 2 k)
  --> w✝ : Space → ℝ;  left✝ : Continuous w✝
  --> w : ∀ (x : Space), In (IY s 0 i) (IY s 1 j) (IY s 2 k) x → Numerics.box 0 0 0 s i j k (IY s 0 i).1 (IY s 0 i).2 (IY s 1 j).1 (IY s 1 j).2 (IY s 2 k).1 (IY s 2 k).2 ≤ w✝ x ∧ w✝ x ≤ m0 s i j k + m1 s i j k 0 * x.ofLp 0 + m1 s i j k 1 * x.ofLp 1 + m1 s i j k 2 * x.ofLp 2 + m2 s i j k * ‖x‖ ^ 2 + 0 * cos (1.4 * x.ofLp 0) - Vn x + Vh x / 420000
  have w := (w x I).1.trans (w x I).2
  --> left✝ : Continuous w✝¹
  --> w✝ : ∀ (x : Space), In (IY s 0 i) (IY s 1 j) (IY s 2 k) x → Numerics.box 0 0 0 s i j k (IY s 0 i).1 (IY s 0 i).2 (IY s 1 j).1 (IY s 1 j).2 (IY s 2 k).1 (IY s 2 k).2 ≤ w✝¹ x ∧ w✝¹ x ≤ m0 s i j k + m1 s i j k 0 * x.ofLp 0 + m1 s i j k 1 * x.ofLp 1 + m1 s i j k 2 * x.ofLp 2 + m2 s i j k * ‖x‖ ^ 2 + 0 * cos (1.4 * x.ofLp 0) - Vn x + Vh x / 420000
  --> w : Numerics.box 0 0 0 s i j k (IY s 0 i).1 (IY s 0 i).2 (IY s 1 j).1 (IY s 1 j).2 (IY s 2 k).1 (IY s 2 k).2 ≤ m0 s i j k + m1 s i j k 0 * x.ofLp 0 + m1 s i j k 1 * x.ofLp 1 + m1 s i j k 2 * x.ofLp 2 + m2 s i j k * ‖x‖ ^ 2 + 0 * cos (1.4 * x.ofLp 0) - Vn x + Vh x / 420000
  exact ⟨_,v,by simp only [Wt,IY] at w ⊢; /-> w : Numerics.box 0 0 0 s i j k (Y s 0 i) (Y s 0 (i + 1)) (Y s 1 j) (Y s 1 (j + 1)) (Y s 2 k) (Y s 2 (k + 1)) ≤ …  ⊢ -e0 s ≤ Ph s (sm s i j k) x - mu s - Vn x + Vh x / 420000 -/ linarith only [w,q,midb h hs v I]⟩
end P
end
end
section
open MeasureTheory Finset Real Filter Topology
set_option maxHeartbeats 1000000
noncomputable section
namespace P
open Numerics hiding sq
def obs (x:Cf 20) := ∑ i, cos (inner ℝ !₂[1.4,0,0] (x i))
lemma aelin (f:Cf 20→ₗ[ℝ] ℝ) (y) (h:f y≠0) : ∀ᵐ x, f x≠0 :=
  measure_eq_zero_iff_ae_notMem.1 (Measure.addHaar_submodule volume (LinearMap.ker f) fun e => h (by simp [LinearMap.ker_eq_top.1 e]))
lemma lower (h:Facts) {s} (hs:s < 2) {ψ} (st:Mo.IsState ψ) : EL s+NR ≤ Mo.energy ψ+lam s*mean obs ψ := by
  obtain ⟨p,g,l⟩ := potl h hs
  --> p : PF;  g : Gp s p;  l : ∀ (x : Space), x.ofLp 2 ≠ 0 → ∃ v > 0, Wp s p x ≤ Wt s v x + Wc s x
  have sm : Sm ψ := ⟨st.1.of_le (by simp),st.2.1⟩
  obtain ⟨E,e,b⟩ := manyb sm st.2.2.1 st.2.2.2 (oneb h hs g).1 (oneb h hs g).2
  --> E : ℝ
  --> e : HI (fun x => kinetic (fun x => 1) ψ x + (∑ i, (Wp s p (x i) - Vh (x i) / 420000)) * ψ x ^ 2) E
  --> b : -2 * (tr (2 * s + 0) + tr (2 * s + 1)) ≤ E
  have c := sm.cs.sq
  --> c : CS fun x => ψ x ^ 2
  have n := HI.mk c.i st.2.2.2
  --> n : HI (fun x => ψ x ^ 2) 1
  have k : Integrable (kinetic (fun _ => 1) ψ) := integrable_finsetSum _ fun _ _ => integrable_finsetSum _ fun _ _ => (sm.df _).sq.i.div_const _
  --> k : Integrable (kinetic (fun x => 1) ψ) volume
  have v : Integrable fun x => Mo.potential x*ψ x^2 := ((((HI.sum univ fun i _ => HI.sum (Iio i) fun j k => hi (CS.pair (n:=18) c (mem_Iio.1 k).ne)).sub (HI.sum univ fun i _ => hi (Vtame.n c i))).add (n.mul NR)).cg (fun x => by simp only [potE,← sum_mul]; ring) rfl).i
  have en : HI (fun x => kinetic (fun _ => 1) ψ x+Mo.potential x*ψ x^2) (Mo.energy ψ) := ⟨k.add v,rfl⟩
  --> en : HI (fun x => kinetic (fun x => 1) ψ x + Mo.potential x * ψ x ^ 2) (Mo.energy ψ)
  have o : HI (fun x => obs x*ψ x^2) (mean obs ψ) := hi (c.mul (by unfold obs; fun_prop)).i
  refine le_trans (by linarith) ((e.add (n.mul (EL s+2*(tr (2*s+0)+tr (2*s+1))+NR))).lea (en.add (o.mul (lam s))) ?_)
  --> ⊢ ∀ᵐ (x : Fin 20 → Space), kinetic (fun x => 1) ψ x + (∑ i, (Wp s p (x i) - Vh (x i) / 420000)) * ψ x ^ 2 + (EL s + 2 * (tr (2 * s + 0) + tr (2 * s + 1)) + NR) * ψ x ^ 2 ≤ kinetic (fun x => 1) ψ x + Mo.potential x * ψ x ^ 2 + lam s * (obs x * ψ x ^ 2)
  obtain ⟨z,hz⟩ : ∃ z:Fin 20→(Cf 20→ₗ[ℝ] ℝ), ∀ i x, z i x=x i 2 := ⟨fun i => ⟨⟨fun x => x i 2,fun _ _ => rfl⟩,fun _ _ => rfl⟩,fun _ _ => rfl⟩
  have a1 := ae_all_iff.2 fun i => aelin (z i) (fun _ => ev 2) (by simp [hz,ev])
  --> a1 : ∀ᵐ (a : Cf 20), ∀ (i : Fin 20), (z i) a ≠ 0
  have a2 : ∀ᵐ x:Cf 20, ∀ i j, i≠j → x i≠x j := ae_all_iff.2 fun i => ae_all_iff.2 fun j => ae_all_iff.2 fun ne => (aelin (z i-z j) (Pi.single i (ev 2)) (by simp [hz,ev,ne.symm])).mono fun x a b => a (by simp [hz,b])
  filter_upwards [a1,a2] with x a1 a2
  --> x : Fin 20 → Space;  a1 : ∀ (i : Fin 20), (z i) x ≠ 0;  a2 : ∀ (i j : Fin 20), i ≠ j → x i ≠ x j
  choose w w0 w1 using fun i => l (x i) (by rw [← hz]; /-> i : Fin 20  ⊢ (z i) x ≠ 0 -/ exact a1 i)
  --> w : Fin 20 → ℝ;  w0 : ∀ (i : Fin 20), w i > 0
  --> w1 : ∀ (i : Fin 20), Wp s p (x i) ≤ Wt s (w i) (x i) + Wc s (x i)
  have O := onsager x a2 w w0 nq (cq s) (cb s) (cv s) fun a k => (F5 h s hs a k).2.1
  --> O : ∑ i, (∑ a ∈ range nq, cq s a * Js (w i) (cb s a) (‖x i - cv s a‖ ^ 2) - selfe (w i)) - (∑ a ∈ range nq, ∑ c ∈ range nq, cq s a * cq s c * J (cb s a + cb s c) (‖cv s a - cv s c‖ ^ 2)) / 2 ≤ ∑ i, ∑ j < i, 1 / ‖x i - x j‖
  have d (a b) : ‖cv s a-cv s b‖^2=∑ d∈range (3), Numerics.sq (cc s a d-cc s b d) := by simp [nsq,Fin.sum_univ_three,sum_range_succ,cv]
  have S := sum_le_sum (s:=univ) fun i _ => w1 i
  --> S : ∑ i, Wp s p (x i) ≤ ∑ i, (Wt s (w i) (x i) + Wc s (x i))
  have ob : obs x=∑ i, cos (1.4*x i 0) := by unfold obs; congr! 2; /-> x✝ : Fin 20;  a✝ : x✝ ∈ univ  ⊢ inner ℝ !₂[1.4, 0, 0] (x x✝) = 1.4 * (x x✝).ofLp 0 -/ simp [PiLp.inner_apply,Fin.sum_univ_three,mul_comm]
  simp only [d,Wt,Ph,Wc,sum_add_distrib,sum_sub_distrib,sum_const,card_univ,Fintype.card_fin,nsmul_eq_mul,← mul_sum,Nat.cast_ofNat,potE,ob,EL] at O S ⊢
  --> O : ∑ x_1, ∑ a ∈ range nq, cq s a * Js (w x_1) (cb s a) (‖x x_1 - cv s a‖ ^ 2) - ∑ x, selfe (w x) - (∑ x ∈ range nq, ∑ x_1 ∈ range nq, cq s x * cq s x_1 * J (cb s x + cb s x_1) (∑ d ∈ range 3, Numerics.sq (cc s x d - cc s x_1 d))) / 2 ≤ ∑ i, ∑ j < i, 1 / ‖x i - x j‖
  --> S : ∑ i, Wp s p (x i) ≤ ∑ x_1, ∑ a ∈ range nq, cq s a * Js (w x_1) (cb s a) (‖x x_1 - cv s a‖ ^ 2) - ∑ x, selfe (w x) - 20 * mu s - ∑ x_1, Vn (x x_1) + ∑ x_1, Vh (x x_1) / 420000 + lam s * ∑ i, cos (1.4 * (x i).ofLp 0)
  --> ⊢ (long)
  linarith only [mul_le_mul_of_nonneg_right (add_le_add O S) (sq_nonneg (ψ x))]
lemma fin (h:Facts) {a b:ℝ} (k:0 < lam 0 ∧ lam 1 < 0 ∧ a < (EL 0-EU)/lam 0 ∧ (EL 1-EU)/lam 1 < b) : Claim a ∧ ¬Claim b := by
  obtain ⟨p,q,u,v⟩ := k
  --> p : 0 < lam 0;  q : lam 1 < 0;  u : a < (EL 0 - EU) / lam 0;  v : (EL 1 - EU) / lam 1 < b
  obtain ⟨c,v,cb⟩ := exists_between v
  --> c : ℝ;  v : (EL 1 - EU) / lam 1 < c;  cb : c < b
  rw [lt_div_iff₀ p] at u; rw [div_lt_iff_of_neg q] at v
  --> u : a * lam 0 < EL 0 - EU;  v : c * lam 1 < EL 1 - EU
  have L0 := @lower h 0 two_pos; have L1 := @lower h 1 one_lt_two
  --> L0 : ∀ {ψ : (Fin 20 → Space) → ℝ}, Mo.IsState ψ → EL 0 + NR ≤ Mo.energy ψ + lam 0 * mean obs ψ
  --> L1 : ∀ {ψ : (Fin 20 → Space) → ℝ}, Mo.IsState ψ → EL 1 + NR ≤ Mo.energy ψ + lam 1 * mean obs ψ
  have U := @upper (F0 h) (F1 h)
  --> U : ∀ {E : ℝ}, EU + NR < E → ∃ f, Mo.IsState f ∧ Mo.energy f < E
  have bd : BddBelow (Mo.energy '' {ψ | Mo.IsState ψ}) := ⟨(lam 0*(EL 1+NR)-lam 1*(EL 0+NR))/(lam 0-lam 1),by
    --> ⊢ (lam 0 * (EL 1 + NR) - lam 1 * (EL 0 + NR)) / (lam 0 - lam 1) ∈ lowerBounds (Mo.energy '' {ψ | Mo.IsState ψ})
    rintro _ ⟨ψ,s,rfl⟩; rw [div_le_iff₀ (by linarith)]; /-> ψ : (Fin 20 → Space) → ℝ;  s : ψ ∈ {ψ | Mo.IsState ψ}  ⊢ lam 0 * (EL 1 + NR) - lam 1 * (EL 0 + NR) ≤ Mo.energy ψ * (lam 0 - lam 1) -/ nlinarith only [L0 s,L1 s,p,q]⟩
  have g : Mo.groundEnergy ≤ EU+NR := le_of_forall_gt fun E l => (U l).elim fun f k => (csInf_le bd ⟨f,k.1,rfl⟩).trans_lt k.2
  let S := {a | ∃ ε>0, ∀ ψ, Mo.IsState ψ → Mo.energy ψ ≤ Mo.groundEnergy+ε → a ≤ mean obs ψ}
  have m : a∈S := ⟨_,sub_pos.2 u,fun ψ s e => by nlinarith only [L0 s,e,g,p]⟩
  have ub : ∀ t∈S, t ≤ c := by
    rintro t ⟨ε,e,k⟩
    --> t ε : ℝ;  e : ε > 0
    --> k : ∀ (ψ : (Fin 20 → Space) → ℝ), Mo.IsState ψ → Mo.energy ψ ≤ Mo.groundEnergy + ε → t ≤ mean obs ψ
    obtain ⟨f,s,_⟩ := U (lt_add_one _)
    --> f : (Fin 20 → Space) → ℝ;  s : Mo.IsState f;  right✝ : Mo.energy f < EU + NR + 1
    obtain ⟨_,⟨ψ,s,rfl⟩,l⟩ := exists_lt_of_csInf_lt (s:=Mo.energy '' {ψ | Mo.IsState ψ}) ⟨_,f,s,rfl⟩ (lt_min (lt_add_of_pos_right Mo.groundEnergy e) (lt_add_of_pos_right Mo.groundEnergy (sub_pos.2 v)))
    --> ψ : (Fin 20 → Space) → ℝ;  s : ψ ∈ {ψ | Mo.IsState ψ}
    --> l : Mo.energy ψ < min (Mo.groundEnergy + ε) (Mo.groundEnergy + (EL 1 - EU - c * lam 1))
    rw [lt_min_iff] at l
    --> l : Mo.energy ψ < Mo.groundEnergy + ε ∧ Mo.energy ψ < Mo.groundEnergy + (EL 1 - EU - c * lam 1)
    exact (k ψ s l.1.le).trans (by nlinarith only [L1 s,l.2,g,q])
  exact ⟨le_csSup (s:=S) ⟨c,ub⟩ m,((csSup_le ⟨a,m⟩ ub).trans_lt cb).not_ge⟩
end P
end
end
theorem main : Facts → Claim (-8.02493) ∧ ¬Claim (13.76540) :=
  fun h => P.fin h (P.F16 h)
```
